# One negative kaon, one antiproton and three deuterons: contact: bounds proved in Lean

## Problem

I want rigorous lower and upper bounds on the contact density, the mean of δ³(r) in bohr⁻³, where r is the separation of the antiproton and any one deuteron, in the ground state of one negative kaon, one antiproton and three deuterons. The Hamiltonian is the nonrelativistic Coulomb one for point charges, with no other interaction. All the particles move, and the Lean file below gives their masses in electron masses. Each deuteron is a boson of spin 1. Any total spin is allowed: the file shares identical particles evenly among their spin projections, which loses no energy level.

## Result

The exact value is between 0 and 694255198.

## The claim in Lean 4

```lean
import Mathlib

open MeasureTheory

abbrev Space := EuclideanSpace ℝ (Fin 3)

/-- `N` quantum particles: their masses, their potential energy, and a condition on their wave function. -/
structure Particles (N : ℕ) where
  mass : Fin N → ℝ
  potential : (Fin N → Space) → ℝ
  Allowed : ((Fin N → Space) → ℝ) → Prop

def Particles.IsState {N : ℕ} (S : Particles N) (ψ : (Fin N → Space) → ℝ) : Prop :=
  ContDiff ℝ (⊤ : ℕ∞) ψ ∧ HasCompactSupport ψ ∧ S.Allowed ψ ∧ ∫ x, ψ x ^ 2 = 1

noncomputable def kinetic {N : ℕ} (mass : Fin N → ℝ) (ψ : (Fin N → Space) → ℝ)
    (x : Fin N → Space) : ℝ :=
  ∑ i, ∑ k, fderiv ℝ ψ x (Pi.single i (EuclideanSpace.single k 1)) ^ 2 / (2 * mass i)

noncomputable def Particles.energy {N : ℕ} (S : Particles N) (ψ : (Fin N → Space) → ℝ) : ℝ :=
  ∫ x, (kinetic S.mass ψ x + S.potential x * ψ x ^ 2)

noncomputable def Particles.groundEnergy {N : ℕ} (S : Particles N) : ℝ :=
  sInf (S.energy '' {ψ | S.IsState ψ})

/-- The Pauli principle for electrons, of which the first `up` have spin up and the rest spin down. -/
def Pauli {N : ℕ} (up : ℕ) (ψ : (Fin N → Space) → ℝ) : Prop :=
  ∀ i j : Fin N, i ≠ j → (i.val < up ↔ j.val < up) → ∀ x, ψ (x ∘ Equiv.swap i j) = -ψ x

/-- The Coulomb energy of electrons at `x`, among nuclei given as (charge, position). -/
noncomputable def coulomb {N : ℕ} (nuclei : List (ℝ × Space)) (x : Fin N → Space) : ℝ :=
  ∑ i, ((∑ j ∈ Finset.Iio i, 1 / ‖x i - x j‖) - (nuclei.map fun n => n.1 / ‖x i - n.2‖).sum)

/-- The Coulomb repulsion of the nuclei, with each pair counted once. -/
noncomputable def nuclearRepulsion : List (ℝ × Space) → ℝ
  | [] => 0
  | n :: rest => (rest.map fun m => n.1 * m.1 / ‖n.2 - m.2‖).sum + nuclearRepulsion rest

/-- `N` electrons, `up` of them with spin up, among fixed nuclei. -/
noncomputable def molecule (N up : ℕ) (nuclei : List (ℝ × Space)) : Particles N where
  mass _ := 1
  potential x := coulomb nuclei x + nuclearRepulsion nuclei
  Allowed := Pauli up

/-- The same particles, with a further condition on their wave function. -/
def Particles.restrict {N : ℕ} (S : Particles N) (P : ((Fin N → Space) → ℝ) → Prop) : Particles N :=
  { S with Allowed := fun ψ => S.Allowed ψ ∧ P ψ }

/-- The same particles, with `V` added to their potential energy. -/
def Particles.perturb {N : ℕ} (S : Particles N) (V : (Fin N → Space) → ℝ) : Particles N :=
  { S with potential := fun x => S.potential x + V x }

/-- The energy levels, by the min-max principle. They are counted from 0, with multiplicity. -/
noncomputable def Particles.level {N : ℕ} (S : Particles N) (k : ℕ) : ℝ :=
  sInf {E | ∃ ψ : Fin (k + 1) → (Fin N → Space) → ℝ, ∀ c : Fin (k + 1) → ℝ, ∑ a, c a ^ 2 = 1 →
    S.IsState (∑ a, c a • ψ a) ∧ S.energy (∑ a, c a • ψ a) ≤ E}

noncomputable def mean {N : ℕ} (f ψ : (Fin N → Space) → ℝ) : ℝ :=
  ∫ x, f x * ψ x ^ 2

/-- The value of `A` in the ground state, or its least value if there are several: the lower limit of
`A ψ` as the energy of `ψ` tends to the lowest. -/
noncomputable def Particles.groundValue {N : ℕ} (S : Particles N) (A : ((Fin N → Space) → ℝ) → ℝ) : ℝ :=
  sSup {a | ∃ ε > 0, ∀ ψ, S.IsState ψ → S.energy ψ ≤ S.groundEnergy + ε → a ≤ A ψ}

/-- Moving point charges, among any fixed nuclei. Particles with the same label are identical and have
the same spin projection. They are bosons if that label is in `bosons`, and otherwise fermions. -/
noncomputable def moving (N : ℕ) (mass charge : Fin N → ℝ) (label : Fin N → ℕ) (bosons : List ℕ)
    (fixed : List (ℝ × Space)) : Particles N where
  mass := mass
  potential x := (∑ i, ((∑ j ∈ Finset.Iio i, charge i * charge j / ‖x i - x j‖) +
    (fixed.map fun n => charge i * n.1 / ‖x i - n.2‖).sum)) + nuclearRepulsion fixed
  Allowed ψ := ∀ i j, i ≠ j → label i = label j →
    ∀ x, ψ (x ∘ Equiv.swap i j) = if label i ∈ bosons then ψ x else -ψ x

/-- The mean of δ³(xᵢ - xⱼ) in the ground state, as the limit of ever narrower normalised Gaussians. -/
noncomputable def Particles.pairContact {N : ℕ} (S : Particles N) (i j : Fin N) : ℝ :=
  Filter.limsup (fun a : ℝ => S.groundValue (mean fun x =>
    Real.sqrt (a / Real.pi) ^ 3 * Real.exp (-a * ‖x i - x j‖ ^ 2))) Filter.atTop

noncomputable def particles : Particles 5 :=
  moving 5
    (mass := ![966.1, 1836.15267, 3670.48297, 3670.48297, 3670.48297])
    (charge := ![-1, -1, 1, 1, 1])
    (label := ![0, 1, 2, 3, 4])
    (bosons := []) (fixed := [])

noncomputable def quantity : ℝ :=
  particles.pairContact 1 4

def Claim (bound : ℝ) : Prop :=
  bound ≤ quantity
```

## Numerical facts

These assertions were checked in ball arithmetic. The proof assumes them, as the proposition `Facts` about exact real numbers, with their definitions in the namespace `Numerics`. A body of `...` stands for an array in the certificate.

```python
def nn() -> Nat: ...
def nb() -> Nat: ...
def xx(i: Nat) -> Real: ...
def gg(c: Nat, a: Nat, b: Nat, i: Nat) -> Real: ...
def tt(c: Nat, a: Nat, b: Nat, d: Nat, i: Nat) -> Real: ...
def cc(c: Nat, a: Nat, b: Nat) -> Real: ...
def ww(i: Nat) -> Real: ...
def pw(c: Nat, i: Nat) -> Real: ...
def nc() -> Nat: ...
def ch(b: Nat) -> Nat: ...
def lam(c: Nat) -> Real: ...
def ee(i: Nat) -> Real: ...
def kk(b: Nat, i: Nat) -> Real: ...
def mm(b: Nat, i: Nat) -> Real: ...
def kap(b: Nat) -> Real: ...
def nr(b: Nat) -> Nat: ...
def ty(c: Nat, i: Nat) -> Nat:
    return 3 if c == 1 and i == 4 else i if i < 2 else 2
def ka(c: Nat, a: Nat) -> Real:
    return 1/(2*966.1) if a == 0 else (1/(2*5506.63564) if c == 1 else 1/(2*1836.15267)) if a == 1 else 1/(2*3670.48297) if a == 2 else 0
kr = 1/(2*1836.15267) + 1/(2*3670.48297)
def gm(c: Nat, a: Nat, b: Nat, i: Nat) -> Real:
    return (gg(c,a,b,i)+gg(c,a,b,i+1))/2
def gd(c: Nat, a: Nat, b: Nat, i: Nat) -> Real:
    return abs(gg(c,a,b,i+1)-gg(c,a,b,i))/2
def er(c: Nat, a: Nat, b: Nat, d: Nat, i: Nat, j: Nat) -> Real:
    return gd(c,a,b,i)*(abs(gm(c,a,d,j))+gd(c,a,d,j))+abs(gm(c,a,b,i))*gd(c,a,d,j)
@table(nn()+2)
def x2(i: Nat) -> Real:
    return xx(i)**2
@table(nn()+1, nn()+1)
def far(i: Nat, j: Nat) -> Nat:
    return sum((1 if xx(k) < xx(i+1)+xx(j+1) else 0) for k in range(nn()+1))
def co(A: Real, i: Nat, j: Nat) -> Real:
    return 0 if i == 0 or j == 0 or i == nn() or j == nn() else A/(2*xx(i+1)*xx(j+1)) if 0 < A else A/(2*xx(i)*xx(j))
def cp(A: Real, i: Nat, j: Nat) -> Real:
    return abs(A) if i == 0 or j == 0 or i == nn() or j == nn() else A+co(A,i,j)*(max(xx(i+1)-xx(j),xx(j+1)-xx(i)) if 0 < A else max(0,max(xx(i)-xx(j+1),xx(j)-xx(i+1))))**2
def bad(c: Nat, a: Nat, b: Nat, d: Nat) -> Nat:
    @table(nn()+1, nn()+1, 3)
    def A(i: Nat, j: Nat, v: Nat) -> Real:
        return gm(c,a,b,i)*gm(c,a,d,j) if v == 0 else gm(c,b,a,i)*gm(c,b,d,j) if v == 1 else gm(c,d,a,i)*gm(c,d,b,j)
    @table(3, nn()+1, nn()+1)
    def S(v: Nat, i: Nat, j: Nat) -> Nat:
        return 0 if 0 < A(i,j,v) else 1
    @table(3, nn()+1, nn()+1, 3)
    def P(v: Nat, i: Nat, j: Nat, s: Nat) -> Real:
        e = er(c,a,b,d,i,j) if v == 0 else er(c,b,a,d,i,j) if v == 1 else er(c,d,a,b,i,j)
        return ka(c, a if v == 0 else b if v == 1 else d)*(abs(A(i,j,v))+e if s == 0 else cp(A(i,j,v),i,j)+e if s == 1 else co(A(i,j,v),i,j))
    def U(v: Nat, i: Nat, j: Nat, k: Nat) -> Real:
        return P(v,i,j,0) if k == nn() else min(P(v,i,j,0), P(v,i,j,1)-P(v,i,j,2)*x2(k+S(v,i,j)))
    return sum((0 if (i < nn() and j < nn() and far(i,j) <= k) or (i < nn() and k < nn() and far(i,k) <= j) or (j < nn() and k < nn() and far(j,k) <= i) or U(0,i,j,k)+U(1,i,k,j)+U(2,j,k,i) <= tt(c,a,b,d,i)+tt(c,a,d,b,j)+tt(c,b,d,a,k) else 1) for i in range(nn()+1) for j in range(nn()+1) for k in range(nn()+1))
def sl(u: Real, v: Real, i: Nat) -> Real:
    return (v-u)/(xx(i+1)-xx(i))-max(u**2,v**2)
def qq(c: Nat, a: Nat, b: Nat, i: Nat) -> Real:
    return (real(-1) if a < 2 and 2 <= b else real(1))*(lam(c) if c != 1 else 0 if a == 1 and b == 4 else 1)-(pw(c,i) if c != 1 and a == 1 else 0)
def cw(c: Nat, a: Nat, b: Nat, i: Nat) -> Real:
    return cc(c,a,b)+(ww(i) if c == 1 and a == 1 and b == 4 else 0)
def tau(c: Nat, a: Nat, b: Nat, i: Nat) -> Real:
    return cw(c,a,b,i)+2*sum((0 if d == a or d == b else tt(c,ty(c,a),ty(c,b),ty(c,d),i)) for d in range(5))
def pc(k: Real, u: Real, v: Real, l: Real, w: Real, z: Real, q: Real, t: Real, i: Nat) -> Real:
    A = k*sl(u,v,i)+l*sl(w,z,i)-t
    return min(A*xx(i)+2*k*u+2*l*w+q, A*xx(i+1)+2*k*v+2*l*z+q if i < nn() else A)
def ct(c: Nat) -> Real:
    return sum(cc(c,a,b) for b in range(5) for a in range(b))
assert 1 < nc() and xx(0) == 0 and all(xx(i) < xx(i+1) and all(0 <= pw(c,i) for c in range(nc())) for i in range(nn()+1))
assert all(nn() < far(i,j) or xx(i+1)+xx(j+1) <= xx(far(i,j)) for i in range(nn()) for j in range(nn()))
assert all(gg(c,a,b,nn()+1) == gg(c,a,b,nn()) for c in range(nc()) for a in range(4) for b in range(4))
assert all(gg(1,1,3,i) == 0 for i in range(nn()+2))
assert all(0 <= pc(ka(c,ty(c,a)),gg(c,ty(c,a),ty(c,b),i),gg(c,ty(c,a),ty(c,b),i+1),ka(c,ty(c,b)),gg(c,ty(c,b),ty(c,a),i),gg(c,ty(c,b),ty(c,a),i+1),qq(c,a,b,i),tau(c,a,b,i),i) for c in range(nc()) for b in range(5) for a in range(b) for i in range(nn()+1))
assert all(nr(b) <= nn() and 0 <= kap(b) and 1 <= mm(b,0) and kk(b,nn()+1) == kk(b,nn()) and all(0 <= mm(b,i) and (i < nr(b) or mm(b,i) == 0) for i in range(nn()+2)) for b in range(nb()))
assert all(0 <= pc(kr,kk(b,i),kk(b,i+1),0,kk(b,i),kk(b,i+1),-1,ee(b+1)-ww(i)-ct(1),i) and all(2*max(kk(b,i),kk(b,i+1))*mm(b,i+s) <= (mm(b,i+1)-mm(b,i))/(xx(i+1)-xx(i))+kap(b)*pw(ch(b),i)*xx(i) for s in range(2)) for b in range(nb()) for i in range(nr(b)))
ub = 694255188.5
assert 0 < lam(0) and lam(0)**2*ee(0) < ct(0) and 0 <= ee(nb()) and all(ch(b) < nc() and ch(b) != 1 and kap(b)*(max((2*lam(ch(b))-1)*ee(b),(2*lam(ch(b))-1)*ee(b+1))-ct(ch(b))+0.001)/3+1 <= 4*pi*(ub-1) for b in range(nb()))
assert all(not ((a < b or a == 2 and b == 2) and (b < d or b == 2 and d == 2) and (d < 3 or c == 1) and not (c == 1 and a == 2 and d == 2)) or bad(c,a,b,d) == 0 for c in range(nc()) for a in range(4) for b in range(4) for d in range(4))
```

The certificate's arrays, by value or by size: nn = 903; nc = 3; ch: 1253; nb = 1253; xx: 905; gg: 3 × 4 × 4 × 905; tt: 3 × 4 × 4 × 4 × 904; cc: 3 × 5 × 5; ww: 904; pw: 3 × 904; lam = [0.3650599900371831, 1.0, 0.21736061774772425]; ee: 1254; kk: 1253 × 905; mm: 1253 × 905; kap: 1253; nr: 1253.

## Proof

Comments that start with `-->` or `/->` are Lean's own output: what is new in the first goal and its hypotheses before the next tactic, apart from very long entries. In them, … is a subterm that hasn't changed since that goal or hypothesis was last shown.

```lean
-- Left out here: 828 repetitive declarations (Config, unit, unitOf, …, X).
section
noncomputable section
namespace Z
open QM Filter Topology
def dir (c : Fin 5 → ℝ) (k : Fin 3) : X := fun l => c l • unit k
def nv (i j : Fin 5) (k : Fin 3) (x : X) : ℝ := (x i - x j) k / ‖x i - x j‖
@[fun_prop] lemma nv_slow (i j k) : Slow (nv i j k) := .of_bounded (by unfold nv; fun_prop) 1 fun x => by
  --> ⊢ |nv i j k x| ≤ 1
  rw [nv, abs_div, abs_norm]
  --> ⊢ |(x i - x j).ofLp k| / ‖x i - x j‖ ≤ 1
  exact div_le_one_of_le₀ (PiLp.norm_apply_le (x i - x j) k) (norm_nonneg _)
lemma nv_sq {i j} {x : X} (h : 0 < ‖x i - x j‖) : ∑ k, nv i j k x ^ 2 = 1 := by
  simp only [nv, div_pow, ← Finset.sum_div, ← EuclideanSpace.real_norm_sq_eq]
  --> ⊢ ‖x i - x j‖ ^ 2 / ‖x i - x j‖ ^ 2 = 1
  field_simp
def df (i j : Fin 5) : X →L[ℝ] Space := (ContinuousLinearMap.proj i : X →L[ℝ] Space) - ContinuousLinearMap.proj j
lemma df_s {i j} (h : i ≠ j) : Function.Surjective (df i j) := fun y => ⟨Pi.single i y, by simp [df, h.symm]⟩
lemma ae_r {i j} (h : i ≠ j) (r : ℝ) : ∀ᵐ x : X, ‖x i - x j‖ ≠ r := by
  refine (ae_comp_linearMap_mem_iff (df i j).toLinearMap volume volume (df_s h) (s := {y | ‖y‖ ≠ r}) (by measurability)).2 ?_
  --> ⊢ ∀ᵐ (y : Space), y ∈ {y | ‖y‖ ≠ r}
  simpa [ae_iff, Metric.sphere] using Measure.addHaar_sphere volume (0 : Space) r
structure Rad (g d : ℝ → ℝ) : Prop where
  cont : ContinuousOn g (Set.Ioi 0)
  der : ∃ C : Set ℝ, C.Countable ∧ ∀ r > 0, r ∉ C → HasDerivAt g (d r - 2 * g r / r) r
  slow : ∀ i j, Slow fun x : X => g ‖x i - x j‖
  wt : ∀ i j, Weight fun x : X => d ‖x i - x j‖
lemma Rad.weak {g d} (h : Rad g d) {c : Fin 5 → ℝ} {i j} (hc : c i - c j = 1) (k) :
    WeakDeriv (dir c k) (fun x => g ‖x i - x j‖ * nv i j k x) fun x =>
    g ‖x i - x j‖ / ‖x i - x j‖ + (d ‖x i - x j‖ - 3 * (g ‖x i - x j‖ / ‖x i - x j‖)) * nv i j k x ^ 2 := by
  have h1 : Weight fun x : X => g ‖x i - x j‖ / ‖x i - x j‖ := by
    have : Weight fun x : X => 1 / ‖x i - x j‖ := by fun_prop
    convert this.mul_slow (h.slow i j) using 2; /-> x✝ : X  ⊢ g ‖x✝ i - x✝ j‖ / ‖x✝ i - x✝ j‖ = 1 / ‖x✝ i - x✝ j‖ * g ‖x✝ i - x✝ j‖ -/ ring
  obtain ⟨C,hC,hd⟩ := h.der
  --> C : Set ℝ;  hC : C.Countable;  hd : ∀ r > 0, r ∉ C → HasDerivAt g (d r - 2 * g r / r) r
  refine .of_lines ((h.slow i j).mul (nv_slow i j k)).weight (h1.add (((h.wt i j).sub (by fun_prop)).mul_slow (by fun_prop))) ?_
  have ne : i ≠ j := by rintro rfl; /-> hc : c i - c i = 1;  h1 : Weight fun x => g ‖x i - x i‖ / ‖x i - x i‖  ⊢ False -/ simp at hc
  filter_upwards [ae_line_misses (df i j) (df_s ne) 0 (dir c k)] with x hx
  --> x : X;  hx : ∀ (t : ℝ), (df i j) (x + t • dir c k) ≠ 0  ⊢ (long)
  have hr (t : ℝ) : 0 < ‖(x + t • dir c k) i - (x + t • dir c k) j‖ := norm_pos_iff.2 (hx t)
  have e (t : ℝ) : (x + t • dir c k) i - (x + t • dir c k) j = x i - x j + t • unit k := by
    simp only [Pi.add_apply, Pi.smul_apply, dir, eq_add_of_sub_eq hc]; /-> ⊢ x i + t • (1 + c j) • unit k - (x j + t • c j • unit k) = x i - x j + t • unit k -/ module
  simp only [nv, e] at hr ⊢
  --> hr : ∀ (t : ℝ), 0 < ‖x i - x j + t • unit k‖  ⊢ (long)
  generalize x i - x j = y at *
  --> y : Space;  e : ∀ (t : ℝ), (x + t • dir c k) i - (x + t • dir c k) j = y + t • unit k
  --> hr : ∀ (t : ℝ), 0 < ‖y + t • unit k‖
  --> ⊢ (Continuous fun t => g ‖y + t • unit k‖ * ((y + t • unit k).ofLp k / ‖y + t • unit k‖)) ∧ {t | ¬HasDerivAt (fun t => g ‖y + t • unit k‖ * ((y + t • unit k).ofLp k / ‖y + t • unit k‖)) (g ‖y + t • unit k‖ / ‖y + t • unit k‖ + (d ‖y + t • unit k‖ - 3 * (g ‖y + t • unit k‖ / ‖y + t • unit k‖)) * ((y + t • unit k).ofLp k / ‖y + t • unit k‖) ^ 2) t}.Countable
  have hk (t : ℝ) : (y + t • unit k) k = y k + t := by simp [unit]
  simp only [hk]
  --> ⊢ (Continuous fun t => g ‖y + t • unit k‖ * ((y.ofLp k + t) / ‖y + t • unit k‖)) ∧ {t | ¬HasDerivAt (fun t => g ‖y + t • unit k‖ * ((y.ofLp k + t) / ‖y + t • unit k‖)) (… + … * ((y.ofLp k + t) / ‖y + t • unit k‖) ^ 2) t}.Countable
  refine ⟨(h.cont.comp_continuous (by fun_prop) hr).mul (Continuous.div₀ (by fun_prop) (by fun_prop) fun t => (hr t).ne'), ?_⟩
  --> ⊢ {t | ¬HasDerivAt (fun t => g ‖y + t • unit k‖ * ((y.ofLp k + t) / ‖y + t • unit k‖)) (g ‖y + t • unit k‖ / ‖y + t • unit k‖ + (d ‖y + t • unit k‖ - 3 * (g ‖y + t • unit k‖ / ‖y + t • unit k‖)) * ((y.ofLp k + t) / ‖y + t • unit k‖) ^ 2) t}.Countable
  let root (r : ℝ) := √(r ^ 2 - (‖y‖ ^ 2 - y k ^ 2))
  refine ((hC.image (root · - y k)).union (hC.image (-root · - y k))).mono fun t ht => ?_
  --> t : ℝ
  --> ht : t ∈ {t | ¬HasDerivAt (fun t => g ‖y + t • unit k‖ * ((y.ofLp k + t) / ‖y + t • unit k‖)) (g ‖y + t • unit k‖ / ‖y + t • unit k‖ + (d ‖y + t • unit k‖ - 3 * (g ‖y + t • unit k‖ / ‖y + t • unit k‖)) * ((y.ofLp k + t) / ‖y + t • unit k‖) ^ 2) t}
  --> ⊢ t ∈ (fun x => root x - y.ofLp k) '' C ∪ (fun x => -root x - y.ofLp k) '' C
  by_cases hc : ‖y + t • unit k‖ ∈ C
  --> hc : ‖y + t • unit k‖ ∈ C
  · rcases abs_choice (y k + t) with h | h <;> [left; right] <;>
      exact ⟨_, hc, by simp [root, Hardy.norm_line, Real.sqrt_sq_eq_abs, h]⟩
  --> hc : ‖y + t • unit k‖ ∉ C
  · have hl := (hasDerivAt_id' t).const_add (y k)
    --> hl : HasDerivAt (fun x => y.ofLp k + x) 1 t
    have hn := ((hl.fun_pow 2).add_const (‖y‖ ^ 2 - y k ^ 2)).sqrt
      (Hardy.norm_line y k t ▸ (pow_pos (hr t) 2).ne')
    --> hn : HasDerivAt (fun y_1 => √((y.ofLp k + y_1) ^ 2 + (‖y‖ ^ 2 - y.ofLp k ^ 2))) (↑2 * (y.ofLp k + t) ^ (2 - 1) * 1 / (2 * √((y.ofLp k + t) ^ 2 + (‖y‖ ^ 2 - y.ofLp k ^ 2)))) t
    simp only [← Hardy.norm_line, Real.sqrt_sq (norm_nonneg _)] at hn
    --> hn : HasDerivAt (fun y_1 => ‖y + y_1 • unit k‖) (↑2 * (y.ofLp k + t) ^ (2 - 1) * 1 / (2 * ‖y + t • unit k‖)) t
    refine (ht ((((hd _ (hr t) hc).comp t hn).fun_mul (hl.fun_div hn (hr t).ne')).congr_deriv ?_)).elim
    have := (hr t).ne'
    --> this : ‖y + t • unit k‖ ≠ 0  ⊢ (long)
    simp only [Function.comp]
    field
def Null (f : X → ℝ) : Prop := Integrable f ∧ ∫ x, f x = 0
lemma Null.add {f g} (h : Null f) (k : Null g) : Null fun x => f x + g x :=
  ⟨h.1.add k.1, by rw [integral_add h.1 k.1, h.2,k.2,add_zero]⟩
lemma Null.mul {f} (h : Null f) (c : ℝ) : Null fun x => c * f x :=
  ⟨h.1.const_mul c, by rw [integral_const_mul,h.2,mul_zero]⟩
lemma Null.sum {ι} {s : Finset ι} {f : ι → X → ℝ} (h : ∀ i ∈ s, Null (f i)) : Null fun x => ∑ i ∈ s, f i x := …  -- left out, as it's much like another proof
lemma Null.eq {f g} (h : Null f) (e : ∀ᵐ x, f x = g x) : Null g := ⟨h.1.congr e, (integral_congr_ae e).symm.trans h.2⟩
lemma Null.le {n f g : X → ℝ} (h : Null n) (hf : Integrable f) (hg : Integrable g) (e : ∀ᵐ x, f x ≤ g x + n x) : ∫ x, f x ≤ ∫ x, g x := by
  simpa [integral_add hg h.1,h.2] using integral_mono_ae hf (hg.add h.1) e
lemma weak_null {v : X} {f d u : X → ℝ} (h : WeakDeriv v f d) (hu : Trial u) : Null fun x => f x * pd v u x + d x * u x := by
  have a := h.weight
  --> a : Weight f
  have b := h.weight'
  --> b : Weight d
  obtain ⟨F,hF⟩ := hu.exists_approximates
  --> F : ℕ → X → ℝ;  hF : Approximates F u
  have := tendsto_nhds_unique (((hF.slope v).integral_mul a).congr fun n => h.by_parts _ (hF.test n)) (hF.value.integral_mul b).neg
  --> this : ∫ (x : X), f x * pd v u x = -∫ (x : X), d x * u x
  refine ⟨by fun_prop, ?_⟩
  --> ⊢ ∫ (x : X), (fun x => f x * pd v u x + d x * u x) x = 0
  rw [integral_add (by fun_prop) (by fun_prop)]; /-> ⊢ (∫ (a : X), f a * pd v u a) + ∫ (a : X), d a * u a = 0 -/ linarith
lemma Rad.null {g d} (h : Rad g d) {c : Fin 5 → ℝ} {i j} (hc : c i - c j = 1) {u : X → ℝ} (hu : Trial u) :
    Null fun x => d ‖x i - x j‖ * u x + ∑ k, g ‖x i - x j‖ * nv i j k x * pd (dir c k) u x := by
  refine (Null.sum (s := .univ) fun k _ => weak_null (h.weak hc k) hu).eq ?_
  --> ⊢ ∀ᵐ (x : X), ∑ i_1, (g ‖x i - x j‖ * nv i j i_1 x * pd (dir c i_1) u x + (g ‖x i - x j‖ / ‖x i - x j‖ + (d ‖x i - x j‖ - 3 * (g ‖x i - x j‖ / ‖x i - x j‖)) * nv i j i_1 x ^ 2) * u x) = …
  filter_upwards [ae_distinct] with x hx
  --> x : X;  hx : ∀ (i j : Fin 5), i ≠ j → x i ≠ x j
  have := nv_sq (norm_sub_pos_iff.2 (hx i j (by rintro rfl; /-> hc : c i - c i = 1  ⊢ False -/ simp at hc)))
  --> this : ∑ k, nv i j k x ^ 2 = 1
  simp only [Fin.sum_univ_three] at this ⊢
  --> this : nv i j 0 x ^ 2 + nv i j 1 x ^ 2 + nv i j 2 x ^ 2 = 1  ⊢ (long)
  linear_combination (d ‖x i - x j‖ - 3 * (g ‖x i - x j‖ / ‖x i - x j‖)) * u x * this
def fld (J : Finset (Fin 5)) (g : Fin 5 → ℝ → ℝ) (i k) (x : X) := ∑ j ∈ J, g j ‖x i - x j‖ * nv i j k x
def loc (J : Finset (Fin 5)) (g d : Fin 5 → ℝ → ℝ) (i) (x : X) := ∑ j ∈ J, d j ‖x i - x j‖ - ∑ k, fld J g i k x ^ 2
def kin (c) (ψ : X → ℝ) (x) := ∑ k, pd (dir c k) ψ x ^ 2
lemma tdiff {ψ : X → ℝ} (h : Test ψ) (x) : DifferentiableAt ℝ ψ x := h.smooth.differentiable (by simp) x
lemma bar (J : Finset (Fin 5)) {g d : Fin 5 → ℝ → ℝ} (h : ∀ j, Rad (g j) (d j)) (c : Fin 5 → ℝ) (i) (hc : ∀ j ∈ J, c i - c j = 1)
    {f ψ : X → ℝ} (hf : Tempered f) (h0 : ∀ x, 0 ≤ f x) (hψ : Test ψ) : ∃ n, Null n ∧ ∀ᵐ x,
    (f x * loc J g d i x + ∑ k, fld J g i k x * pd (dir c k) f x) * ψ x ^ 2 ≤ f x * kin c ψ x + n x := by
  have := hψ.trial
  --> this : Trial ψ
  have hu : Trial fun x => f x * (ψ x * ψ x) := by fun_prop
  refine ⟨_, Null.sum fun j hj => (h j).null (hc j hj) hu, ?_⟩
  --> ⊢ ∀ᵐ (x : X), … ≤ f x * kin c ψ x + ∑ i_1 ∈ J, (d i_1 ‖x i - x i_1‖ * (f x * (ψ x * ψ x)) + ∑ k, g i_1 ‖x i - x i_1‖ * nv i i_1 k x * pd (dir c k) (fun x => f x * (ψ x * ψ x)) x)
  filter_upwards [hf.ae_differentiableAt] with x hx
  --> x : X;  hx : DifferentiableAt ℝ f x
  have D := tdiff hψ x
  --> D : DifferentiableAt ℝ ψ x
  rw [Finset.sum_add_distrib, Finset.sum_comm]
  --> ⊢ … ≤ f x * kin c ψ x + (∑ x_1 ∈ J, d x_1 ‖x i - x x_1‖ * (f x * (ψ x * ψ x)) + ∑ y, ∑ x_1 ∈ J, g x_1 ‖x i - x x_1‖ * nv i x_1 y x * pd (dir c y) (fun x => f x * (ψ x * ψ x)) x)
  simp only [← Finset.sum_mul, pd_mul hx (D.fun_mul D), pd_mul D D]
  --> ⊢ … ≤ f x * kin c ψ x + ((∑ i_1 ∈ J, d i_1 ‖x i - x i_1‖) * (f x * (ψ x * ψ x)) + ∑ x_1, (∑ i_1 ∈ J, g i_1 ‖x i - x i_1‖ * nv i i_1 x_1 x) * (pd (dir c x_1) f x * (ψ x * ψ x) + f x * (pd (dir c x_1) ψ x * ψ x + ψ x * pd (dir c x_1) ψ x)))
  have := mul_nonneg (h0 x) (show 0 ≤ ∑ k, (pd (dir c k) ψ x + fld J g i k x * ψ x)^2 by positivity)
  --> this : 0 ≤ f x * ∑ k, (pd (dir c k) ψ x + fld J g i k x * ψ x) ^ 2
  simp only [loc,kin,fld,Fin.sum_univ_three] at this ⊢
  --> this : 0 ≤ f x * ((pd (dir c 0) ψ x + (∑ j ∈ J, g j ‖x i - x j‖ * nv i j 0 x) * ψ x) ^ 2 + (pd (dir c 1) ψ x + (∑ j ∈ J, g j ‖x i - x j‖ * nv i j 1 x) * ψ x) ^ 2 + (pd (dir c 2) ψ x + (∑ j ∈ J, g j ‖x i - x j‖ * nv i j 2 x) * ψ x) ^ 2)
  --> ⊢ (long)
  linarith
lemma pd_dir (c k) (f : X → ℝ) (x) : pd (dir c k) f x = ∑ i, c i * pd (unitOf i k) f x := by
  have : dir c k = ∑ i, c i • unitOf i k := by funext l; /-> l : Fin 5  ⊢ dir c k l = (∑ i, c i • unitOf i k) l -/ simp [dir,unitOf,Pi.single_apply]
  simp [pd,this]
lemma pd_rad {F : ℝ → ℝ} {y} {x : X} (hr : 0 < ‖x 4 - x 1‖) (h : HasDerivAt F y ‖x 4 - x 1‖) (c k) :
    pd (dir c k) (fun x : X => F ‖x 4 - x 1‖) x = (c 4 - c 1) * y * nv 4 1 k x := by
  have D : DifferentiableAt ℝ (fun x : X => ‖x 4 - x 1‖) x := DifferentiableAt.norm ℝ (by fun_prop) (norm_pos_iff.1 hr)
  rw [pd_comp (f := fun x : X => ‖x 4 - x 1‖) h D]
  --> ⊢ y * pd (dir c k) (fun x => ‖x 4 - x 1‖) x = (c 4 - c 1) * y * nv 4 1 k x
  have a := pd_mul (v := dir c k) D D
  --> a : pd (dir c k) (fun y => ‖y 4 - y 1‖ * ‖y 4 - y 1‖) x = pd (dir c k) (fun x => ‖x 4 - x 1‖) x * ‖x 4 - x 1‖ + ‖x 4 - x 1‖ * pd (dir c k) (fun x => ‖x 4 - x 1‖) x
  have b : pd (dir c k) (fun x : X => ‖x 4 - x 1‖^2) x = 2 * ((c 4 - c 1) * (x 4 - x 1) k) := by
    change fderiv ℝ (fun x => ‖df 4 1 x‖^2) x _ = _
    --> ⊢ (fderiv ℝ (fun x => ‖(df 4 1) x‖ ^ 2) x) (dir c k) = 2 * ((c 4 - c 1) * (x 4 - x 1).ofLp k)
    rw [(df 4 1).hasFDerivAt.norm_sq.fderiv]
    --> ⊢ (2 • (innerSL ℝ) ((df 4 1) x) ∘SL df 4 1) (dir c k) = 2 * ((c 4 - c 1) * (x 4 - x 1).ofLp k)
    simp [df,dir,unit,EuclideanSpace.inner_single_right]; /-> ⊢ c 4 * (x 4).ofLp k - c 4 * (x 1).ofLp k - (c 1 * (x 4).ofLp k - c 1 * (x 1).ofLp k) = (c 4 - c 1) * ((x 4).ofLp k - (x 1).ofLp k) -/ ring
  simp only [← sq] at a
  --> a : pd (dir c k) (fun y => ‖y 4 - y 1‖ ^ 2) x = …
  rw [nv]; field_simp; /-> ⊢ y * pd (dir c k) (fun x => ‖x 4 - x 1‖) x * ‖x 4 - x 1‖ = y * (c 4 - c 1) * (x 4 - x 1).ofLp k -/ linear_combination y * (b-a)/2
def one (i : Fin 5) : Fin 5 → ℝ := fun j => if j = i then 1 else 0
def cm : Fin 5 → ℝ := ![0,1,0,0,1]
def rel : Fin 5 → ℝ := ![0,-3670.48297/5506.63564,0,0,1836.15267/5506.63564]
lemma rel1 : rel 4 - rel 1 = 1 := by simp [rel]; /-> ⊢ 1836.15267 / 5506.63564 - -3670.48297 / 5506.63564 = 1 -/ norm_num
abbrev S := particles
def KR : ℝ := 1/(2*1836.15267) + 1/(2*3670.48297)
lemma kin0 (ψ x) : kinetic S.mass ψ x = kin (one 0) ψ x/(2*966.1) + kin (one 1) ψ x/(2*1836.15267) + (kin (one 2) ψ x + kin (one 3) ψ x + kin (one 4) ψ x)/(2*3670.48297) := by
  simp [kinetic_eq,gradSqOf,kin,pd_dir,one,Fin.sum_univ_five,particles,moving]; ring
lemma kin1 (ψ x) : kinetic S.mass ψ x = kin (one 0) ψ x/(2*966.1) + kin cm ψ x/(2*5506.63564) + (kin (one 2) ψ x + kin (one 3) ψ x)/(2*3670.48297) + KR * kin rel ψ x := by
  simp [kinetic_eq,gradSqOf,kin,pd_dir,one,cm,rel,KR,Fin.sum_univ_five,Fin.sum_univ_three,particles,moving]; ring
lemma pot : S.potential = fun x => 1/‖x 1-x 0‖ - 1/‖x 2-x 0‖ - 1/‖x 2-x 1‖ - 1/‖x 3-x 0‖ - 1/‖x 3-x 1‖ + 1/‖x 3-x 2‖ - 1/‖x 4-x 0‖ - 1/‖x 4-x 1‖ + 1/‖x 4-x 2‖ + 1/‖x 4-x 3‖ := by
  funext x
  --> x : Fin 5 → Space  ⊢ S.potential x = …
  have (i : Fin 5) : Finset.Iio i = Finset.univ.filter (· < i) := by ext; /-> ⊢ a✝ ∈ Finset.Iio i ↔ a✝ ∈ {x | x < i} -/ simp
  simp only [S,particles,moving,this,Finset.sum_filter,Fin.sum_univ_five]
  simp [nuclearRepulsion]; /-> ⊢ ‖x 1 - x 0‖⁻¹ + (-1 / ‖x 2 - x 0‖ + -1 / ‖x 2 - x 1‖) + (-1 / ‖x 3 - x 0‖ + -1 / ‖x 3 - x 1‖ + ‖x 3 - x 2‖⁻¹) + (-1 / ‖x 4 - x 0‖ + -1 / ‖x 4 - x 1‖ + ‖x 4 - x 2‖⁻¹ + ‖x 4 - x 3‖⁻¹) = ‖x 1 - x 0‖⁻¹ - ‖x 2 - x 0‖⁻¹ - ‖x 2 - x 1‖⁻¹ - ‖x 3 - x 0‖⁻¹ - ‖x 3 - x 1‖⁻¹ + ‖x 3 - x 2‖⁻¹ - ‖x 4 - x 0‖⁻¹ - ‖x 4 - x 1‖⁻¹ + ‖x 4 - x 2‖⁻¹ + ‖x 4 - x 3‖⁻¹ -/ ring
lemma allowed (ψ) : S.Allowed ψ := fun i j h e => (h ((by decide : ∀ i j : Fin 5, ![0,1,2,3,4] i = ![0,1,2,3,4] j → i = j) i j e)).elim
lemma mpos (i) : 0 < S.mass i := by fin_cases i <;> simp [particles,moving] <;> norm_num
lemma reg : Regular S := Mild.regular (by rw [pot]; fun_prop) mpos (sector_labels _ _)
lemma atl {ψ : X → ℝ} (h : Trial ψ) : S.groundEnergy * ∫ x, ψ x ^ 2 ≤ S.energy ψ :=
  (reg.le_groundEnergy_iff.1 le_rfl).admits reg.weight ⟨_,h.approximates,fun _ => allowed _⟩
lemma kint {ψ : X → ℝ} (h : Trial ψ) : Integrable fun x => kinetic S.mass ψ x := by
  simp only [kinetic_eq,gradSqOf]; /-> ⊢ Integrable (fun x => ∑ i, (∑ k, pd (unitOf i k) ψ x ^ 2) / (2 * S.mass i)) volume -/ fun_prop
def TT (ψ : X → ℝ) := ∫ x, kinetic S.mass ψ x
lemma en {ψ : X → ℝ} (h : Trial ψ) : S.energy ψ = TT ψ + mean S.potential ψ := by
  have := reg.weight
  --> this : Weight S.potential
  exact integral_add (kint h) (by fun_prop)
lemma tst {ψ} (h : S.IsState ψ) : Test ψ := ⟨h.1,h.2.1⟩
lemma scale {ψ} (h : S.IsState ψ) {t : ℝ} (ht : 0 < t) : ∃ φ : X → ℝ, Test φ ∧ ∫ x, φ x^2 = 1/t^15 ∧ TT φ = t^2*TT ψ/t^15 ∧ mean S.potential φ = t*mean S.potential ψ/t^15 := by
  have s := similarity (N := 5) (.refl ℝ Space) 0 ht
  simp only [LinearIsometryEquiv.coe_refl,id,add_zero,Nat.reduceMul] at s
  --> s : ∀ (ψ : Config 5 → ℝ), (∫ (x : Config 5), ψ fun i => t • x i) = (∫ (x : Config 5), ψ x) / t ^ 15 ∧ (Test ψ → Test fun x => ψ fun i => t • x i) ∧ ∀ (j : Fin 5) (x : Config 5), gradSqOf j (fun x => ψ fun i => t • x i) x = t ^ 2 * gradSqOf j ψ fun i => t • x i
  refine ⟨_,(s ψ).2.1 (tst h),by rw [(s fun x => ψ x^2).1,h.2.2.2],?_,?_⟩
  --> ⊢ (TT fun x => ψ fun i => t • x i) = t ^ 2 * TT ψ / t ^ 15
  · rw [mul_div_assoc,TT,TT,←(s _).1,←integral_const_mul]
    --> ⊢ ∫ (x : Fin 5 → Space), kinetic S.mass (fun x => ψ fun i => t • x i) x = ∫ (a : Config 5), t ^ 2 * kinetic S.mass ψ fun i => t • a i
    congr 1; funext x
    --> x : Fin 5 → Space
    --> ⊢ kinetic S.mass (fun x => ψ fun i => t • x i) x = t ^ 2 * kinetic S.mass ψ fun i => t • x i
    simp only [kinetic_eq,(s ψ).2.2,Finset.mul_sum,mul_div_assoc]
  --> ⊢ (mean S.potential fun x => ψ fun i => t • x i) = t * mean S.potential ψ / t ^ 15
  · rw [mul_div_assoc,mean,mean,←(s _).1,←integral_const_mul]
    --> ⊢ ∫ (x : Fin 5 → Space), S.potential x * (ψ fun i => t • x i) ^ 2 = ∫ (a : Config 5), t * ((S.potential fun i => t • a i) * (ψ fun i => t • a i) ^ 2)
    congr 1; funext x
    --> x : Fin 5 → Space
    --> ⊢ S.potential x * (ψ fun i => t • x i) ^ 2 = t * ((S.potential fun i => t • x i) * (ψ fun i => t • x i) ^ 2)
    rw [←mul_assoc]; congr 1
    --> ⊢ S.potential x = t * S.potential fun i => t • x i
    simp only [pot,←smul_sub,norm_smul,Real.norm_of_nonneg ht.le,mul_add,mul_sub,one_div,mul_inv,mul_inv_cancel_left₀ ht.ne']
lemma sc_le {ψ} (h : S.IsState ψ) {t : ℝ} (ht : 0 < t) : S.groundEnergy ≤ t^2*TT ψ+t*mean S.potential ψ := by
  obtain ⟨φ,a,b,c,d⟩ := scale h ht
  --> φ : X → ℝ;  a : Test φ;  b : ∫ (x : X), φ x ^ 2 = 1 / t ^ 15;  c : TT φ = t ^ 2 * TT ψ / t ^ 15
  --> d : mean S.potential φ = t * mean S.potential ψ / t ^ 15
  have := atl a.trial
  --> this : S.groundEnergy * ∫ (x : X), φ x ^ 2 ≤ S.energy φ
  rwa [en a.trial,b,c,d,←add_div,mul_one_div,div_le_div_iff_of_pos_right (by positivity)] at this
lemma swp {ψ} (h : S.IsState ψ) (j : Fin 5) (hj : j = 2 ∨ j = 3) : ∃ φ, S.IsState φ ∧ S.energy φ = S.energy ψ ∧ ∀ w : ℝ → ℝ, mean (fun x => w ‖x 4-x 1‖) φ = mean (fun x => w ‖x j-x 1‖) ψ := by
  let σ := Equiv.swap j 4
  have inv (x : X) : (x ∘ σ) ∘ σ = x := by funext i; /-> i : Fin 5  ⊢ ((x ∘ ⇑σ) ∘ ⇑σ) i = x i -/ simp [σ]
  refine ⟨fun x => ψ (x ∘ σ),⟨h.1.comp (contDiff_pi.2 fun i => contDiff_apply ℝ Space (σ i)),?_,allowed _,(integral_relabel σ fun x => ψ x^2).trans h.2.2.2⟩,?_,fun w => ?_⟩
  --> ⊢ HasCompactSupport fun x => ψ (x ∘ ⇑σ)
  · exact h.2.1.comp_homeomorph ⟨⟨(· ∘ σ),(· ∘ σ),inv,inv⟩,continuous_pi fun i => continuous_apply _,continuous_pi fun i => continuous_apply _⟩
  --> ⊢ (S.energy fun x => ψ (x ∘ ⇑σ)) = S.energy ψ
  · refine Eq.trans ?_ (integral_relabel σ _)
    --> ⊢ (S.energy fun x => ψ (x ∘ ⇑σ)) = ∫ (x : Config 5), kinetic S.mass ψ (x ∘ ⇑σ) + S.potential (x ∘ ⇑σ) * ψ (x ∘ ⇑σ) ^ 2
    unfold Particles.energy; congr 1; funext x; congr 1
    --> x : Fin 5 → Space  ⊢ kinetic S.mass (fun x => ψ (x ∘ ⇑σ)) x = kinetic S.mass ψ (x ∘ ⇑σ)
    · simp only [kinetic_eq,gradSqOf]
      --> ⊢ ∑ i, (∑ k, pd (unitOf i k) (fun x => ψ (x ∘ ⇑σ)) x ^ 2) / (2 * S.mass i) = ∑ i, (∑ k, pd (unitOf i k) ψ (x ∘ ⇑σ) ^ 2) / (2 * S.mass i)
      rw [←Equiv.sum_comp σ]; simp only [pd_relabel]
      --> ⊢ ∑ x_1, (∑ x_2, pd (unitOf x_1 x_2) ψ (x ∘ ⇑σ) ^ 2) / (2 * S.mass (σ x_1)) = …
      rcases hj with rfl|rfl <;> simp [Fin.sum_univ_five,σ,Equiv.swap_apply_def,particles,moving]
    --> x : Fin 5 → Space
    --> ⊢ S.potential x * (fun x => ψ (x ∘ ⇑σ)) x ^ 2 = S.potential (x ∘ ⇑σ) * ψ (x ∘ ⇑σ) ^ 2
    · congr 1
      --> ⊢ S.potential x = S.potential (x ∘ ⇑σ)
      rcases hj with rfl|rfl <;> simp [pot,σ,Equiv.swap_apply_def,norm_sub_rev] <;> ring
  --> w : ℝ → ℝ  ⊢ (mean (fun x => w ‖x 4 - x 1‖) fun x => ψ (x ∘ ⇑σ)) = mean (fun x => w ‖x j - x 1‖) ψ
  · refine Eq.trans ?_ (integral_relabel σ _)
    --> ⊢ … = ∫ (x : Config 5), (fun x => w ‖x j - x 1‖) (x ∘ ⇑σ) * ψ (x ∘ ⇑σ) ^ 2
    rcases hj with rfl|rfl <;> rfl
end Z
end
end

-- Module N
def N.Facts : Prop :=
  (((1 : ℕ) < (Numerics.«nc»)) ∧ (((Numerics.«xx» (0 : ℕ)) = (0 : ℝ)) ∧ (∀ «i» : ℕ, «i» < ((Numerics.«nn») + (1 : ℕ)) → (((Numerics.«xx» «i») < (Numerics.«xx» («i» + (1 : ℕ)))) ∧ (∀ «c» : ℕ, «c» < (Numerics.«nc») → ((0 : ℝ) ≤ (Numerics.«pw» «c» «i»))))))) ∧
  (∀ «i» : ℕ, «i» < … (the rest restates the numerics in Lean)
section

end

-- Module B
section
noncomputable section
namespace Z
open QM Filter Topology Numerics
def slp (v : ℕ → ℝ) (i : ℕ) := (v (i+1)-v i)/(xx (i+1)-xx i)
def pln (v : ℕ → ℝ) (n : ℕ) (r : ℝ) := v 0 + ∑ i ∈ Finset.range n, slp v i * (min r (xx (i+1)) - min r (xx i))
def pl (v) := pln v nn
def dv (v) (r : ℝ) := deriv (pl v) r + 2 * pl v r / r
lemma pl_lip (v) : ∃ K, LipschitzWith K (pl v) := by
  unfold pl; generalize nn = n
  --> n : ℕ  ⊢ ∃ K, LipschitzWith K (pln v n)
  induction n with
  --> ⊢ ∃ K, LipschitzWith K (pln v 0)
  | zero => exact ⟨0, LipschitzWith.const (v 0+0)⟩
  | succ n ih =>
    --> ih : ∃ K, LipschitzWith K (pln v n)  ⊢ ∃ K, LipschitzWith K (pln v (n + 1))
    obtain ⟨K,h⟩ := ih
    --> K : NNReal;  h : LipschitzWith K (pln v n)
    unfold pln at *
    --> h : LipschitzWith K fun r => v 0 + ∑ i ∈ Finset.range n, slp v i * (min r (xx (i + 1)) - min r (xx i))
    --> ⊢ ∃ K, LipschitzWith K fun r => v 0 + ∑ i ∈ Finset.range (n + 1), slp v i * (min r (xx (i + 1)) - min r (xx i))
    simp only [Finset.sum_range_succ,←add_assoc]
    --> ⊢ ∃ K, LipschitzWith K fun r => v 0 + ∑ i ∈ Finset.range n, … + slp v n * (min r (xx (n + 1)) - min r (xx n))
    exact ⟨_,h.add ((lipschitzWith_smul (slp v n)).comp ((LipschitzWith.id.min_const _).sub (LipschitzWith.id.min_const _)))⟩
@[fun_prop] lemma pl_cont (v) : Continuous (pl v) := (pl_lip v).choose_spec.continuous
lemma pl_slow (v i j) : Slow fun x : X => pl v ‖x i-x j‖ := by unfold pl pln; /-> ⊢ Slow fun x => v 0 + ∑ i_1 ∈ Finset.range nn, slp v i_1 * (min ‖x i - x j‖ (xx (i_1 + 1)) - min ‖x i - x j‖ (xx i_1)) -/ fun_prop
lemma dp_slow (v i j) : Slow fun x : X => deriv (pl v) ‖x i-x j‖ := by
  obtain ⟨K,h⟩ := pl_lip v
  --> K : NNReal;  h : LipschitzWith K (pl v)
  exact .of_bounded ((measurable_deriv _).comp (by fun_prop)) K fun x => norm_deriv_le_of_lipschitz h
structure In (i : ℕ) (r : ℝ) : Prop where
  le : i ≤ nn
  lo : xx i < r
  hi : i < nn → r < xx (i+1)
structure Grid : Prop where
  z : xx 0 = 0
  s : ∀ i ≤ nn, xx i < xx (i+1)
section
variable (G : Grid)
include G
lemma Grid.mono {i j} (h : i ≤ j) (k : j ≤ nn) : xx i ≤ xx j := by
  induction j, h using Nat.le_induction with
  --> k : i ≤ nn  ⊢ xx i ≤ xx i
  | base => rfl
  --> ih : j ≤ nn → xx i ≤ xx j;  k : j + 1 ≤ nn  ⊢ xx i ≤ xx (j + 1)
  | succ j h ih => exact (ih (by omega)).trans (G.s j (by omega)).le
lemma Grid.nonneg {i} (h : i ≤ nn) : 0 ≤ xx i := G.z ▸ G.mono (Nat.zero_le i) h
lemma Grid.pos {i r} (h : In i r) : 0 < r := (G.nonneg h.le).trans_lt h.lo
lemma Grid.ex {r} (h : 0 < r) (k : r ∉ Set.range xx) : In (Nat.findGreatest (xx · < r) nn) r := by
  refine ⟨Nat.findGreatest_le _,Nat.findGreatest_spec (P := (xx · < r)) (Nat.zero_le _) (by simpa [G.z]),fun a => ?_⟩
  --> a : Nat.findGreatest (fun x => xx x < r) nn < nn
  --> ⊢ r < xx (Nat.findGreatest (fun x => xx x < r) nn + 1)
  exact lt_of_le_of_ne (not_lt.1 (Nat.findGreatest_is_greatest (P := (xx · < r)) (Nat.lt_succ_self _) a)) fun e => k ⟨_,e.symm⟩
lemma Grid.sl (v) {i} (h : i ≤ nn) : slp v i * (xx (i+1)-xx i) = v (i+1)-v i := div_mul_cancel₀ _ (sub_pos.2 (G.s i h)).ne'
lemma Grid.val (v) {i r} (h : In i r) : pl v r = v i + (if i < nn then slp v i else 0) * (r-xx i) := by
  have a : ∀ n ≤ i, pln v n r = v n := by
    intro n hn
    --> n : ℕ;  hn : n ≤ i
    rw [pln,Finset.sum_congr rfl (g := fun j => v (j+1)-v j),Finset.sum_range_sub]; /-> ⊢ v 0 + (v n - v 0) = v n -/ ring
    --> ⊢ ∀ x ∈ Finset.range n, slp v x * (min r (xx (x + 1)) - min r (xx x)) = v (x + 1) - v x
    intro j hj
    --> j : ℕ;  hj : j ∈ Finset.range n  ⊢ slp v j * (min r (xx (j + 1)) - min r (xx j)) = v (j + 1) - v j
    have := Finset.mem_range.1 hj
    --> this : j < n
    have := h.le
    --> this : i ≤ nn
    rw [min_eq_right ((G.mono (by omega) h.le).trans h.lo.le),min_eq_right ((G.mono (by omega) h.le).trans h.lo.le),G.sl v (by omega)]
  split_ifs with k
  --> k : i < nn  ⊢ pl v r = v i + slp v i * (r - xx i)
  · rw [pl,pln,←Finset.sum_subset (Finset.range_mono (show i+1 ≤ nn from k)),Finset.sum_range_succ,←add_assoc,←pln,a i le_rfl,min_eq_left (h.hi k).le,min_eq_right h.lo.le]
    --> ⊢ ∀ x ∈ Finset.range nn, x ∉ Finset.range (i + 1) → slp v x * (min r (xx (x + 1)) - min r (xx x)) = 0
    intro j p q
    --> j : ℕ;  p : j ∈ Finset.range nn;  q : j ∉ Finset.range (i + 1)
    --> ⊢ slp v j * (min r (xx (j + 1)) - min r (xx j)) = 0
    simp only [Finset.mem_range] at p q
    --> p : j < nn;  q : ¬j < i + 1
    rw [min_eq_left ((h.hi k).le.trans (G.mono (by omega) p)),min_eq_left ((h.hi k).le.trans (G.mono (by omega) p.le))]; /-> ⊢ slp v j * (r - r) = 0 -/ simp
  --> k : ¬i < nn  ⊢ pl v r = v i + 0 * (r - xx i)
  · obtain rfl := le_antisymm h.le (not_lt.1 k)
    --> h : In nn r;  a : ∀ n ≤ nn, pln v n r = v n;  k : ¬nn < nn  ⊢ pl v r = v nn + 0 * (r - xx nn)
    simp [pl,a]
lemma Grid.der (v) {i r} (h : In i r) : HasDerivAt (pl v) (if i < nn then slp v i else 0) r := by
  have : ∀ᶠ s in 𝓝 r, In i s := by
    filter_upwards [eventually_gt_nhds h.lo,eventually_imp_distrib_left.2 fun k => eventually_lt_nhds (h.hi k)] with s a b using ⟨h.le,a,b⟩
  exact (((((hasDerivAt_id' r).sub_const (xx i)).const_mul _).const_add (v i)).congr_of_eventuallyEq (this.mono fun s k => G.val v k)).congr_deriv (mul_one _)
lemma Grid.rad (v) : Rad (pl v) (dv v) := by
  refine ⟨(pl_cont v).continuousOn,⟨_,Set.countable_range xx,fun r a b => ?_⟩,pl_slow v,fun i j => (dp_slow v i j).weight.add (by unfold pl pln; /-> i j : Fin 5  ⊢ Weight fun x => 2 * (v 0 + ∑ i_1 ∈ Finset.range nn, slp v i_1 * (min ‖x i - x j‖ (xx (i_1 + 1)) - min ‖x i - x j‖ (xx i_1))) / ‖x i - x j‖ -/ fun_prop)⟩
  --> r : ℝ;  a : r > 0;  b : r ∉ Set.range xx  ⊢ HasDerivAt (pl v) (dv v r - 2 * pl v r / r) r
  rw [dv,add_sub_cancel_right]; /-> ⊢ HasDerivAt (pl v) (deriv (pl v) r) r -/ exact (G.der v (G.ex a b)).differentiableAt.hasDerivAt
lemma Grid.cvx {i r} (h : In i r) : ∃ t : ℝ, 0 ≤ t ∧ t ≤ 1 ∧ (i < nn → r = xx i+t*(xx (i+1)-xx i)) ∧ ∀ v : ℕ → ℝ, v (nn+1) = v nn → pl v r = v i+t*(v (i+1)-v i) ∧ deriv (pl v) r = slp v i := by
  simp only [G.val _ h,fun v => (G.der v h).deriv]
  --> ⊢ ∃ t, 0 ≤ t ∧ t ≤ 1 ∧ … ∧ ∀ (v : ℕ → ℝ), v (nn + 1) = v nn → v i + (if i < nn then slp v i else 0) * (r - xx i) = v i + t * (v (i + 1) - v i) ∧ (if i < nn then slp v i else 0) = slp v i
  rcases h.le.lt_or_eq with k|rfl
  --> k : i < nn
  · have p := sub_pos.2 (G.s i h.le)
    --> p : 0 < xx (i + 1) - xx i
    refine ⟨(r-xx i)/(xx (i+1)-xx i),div_nonneg (by linarith [h.lo]) p.le,(div_le_one p).2 (by linarith [h.hi k]),fun _ => by field,fun v _ => ?_⟩
    --> v : ℕ → ℝ;  x✝ : v (nn + 1) = v nn
    --> ⊢ … = v i + (r - xx i) / (xx (i + 1) - xx i) * (v (i + 1) - v i) ∧ …
    simp [k,slp]; /-> ⊢ (v (i + 1) - v i) / (xx (i + 1) - xx i) * (r - xx i) = (r - xx i) / (xx (i + 1) - xx i) * (v (i + 1) - v i) -/ ring
  --> h : In nn r
  --> ⊢ ∃ t, 0 ≤ t ∧ t ≤ 1 ∧ (nn < nn → r = xx nn + t * (xx (nn + 1) - xx nn)) ∧ ∀ (v : ℕ → ℝ), v (nn + 1) = v nn → v nn + (if nn < nn then slp v nn else 0) * (r - xx nn) = v nn + t * (v (nn + 1) - v nn) ∧ (if nn < nn then slp v nn else 0) = slp v nn
  · exact ⟨0,le_rfl,zero_le_one,by simp,fun v e => by simp [slp,e]⟩
lemma Grid.btw {i r} (h : In i r) {v : ℕ → ℝ} (e : v (nn+1) = v nn) : (v i ≤ pl v r ∧ pl v r ≤ v (i+1)) ∨ (v (i+1) ≤ pl v r ∧ pl v r ≤ v i) := by
  obtain ⟨t,a,b,_,c⟩ := G.cvx h
  --> t : ℝ;  a : 0 ≤ t;  b : t ≤ 1;  left✝ : i < nn → r = xx i + t * (xx (i + 1) - xx i)
  --> c : ∀ (v : ℕ → ℝ), v (nn + 1) = v nn → pl v r = v i + t * (v (i + 1) - v i) ∧ deriv (pl v) r = slp v i
  rw [(c v e).1]
  --> ⊢ v i ≤ v i + t * (v (i + 1) - v i) ∧ v i + t * (v (i + 1) - v i) ≤ v (i + 1) ∨ v (i + 1) ≤ v i + t * (v (i + 1) - v i) ∧ v i + t * (v (i + 1) - v i) ≤ v i
  rcases le_total (v i) (v (i+1)) with k|k <;> [left;right] <;> constructor <;> nlinarith
lemma Grid.pair {i r} (h : In i r) {u v : ℕ → ℝ} (eu : u (nn+1) = u nn) (ev : v (nn+1) = v nn) {k l q t : ℝ} (hk : 0 ≤ k) (hl : 0 ≤ l)
    (H : 0 ≤ pc k (u i) (u (i+1)) l (v i) (v (i+1)) q t i) : t ≤ k*(dv u r-pl u r^2)+l*(dv v r-pl v r^2)+q/r := by
  have sq (v : ℕ → ℝ) (e : v (nn+1) = v nn) : pl v r^2 ≤ max (v i^2) (v (i+1)^2) := by
    simp only [le_max_iff,sq_le_sq]
    --> ⊢ |pl v r| ≤ |v i| ∨ |pl v r| ≤ |v (i + 1)|
    rcases G.btw h e with a|a
    --> a : v i ≤ pl v r ∧ pl v r ≤ v (i + 1)
    exacts [le_max_iff.1 (abs_le_max_abs_abs a.1 a.2),(le_max_iff.1 (abs_le_max_abs_abs a.1 a.2)).symm]
  obtain ⟨s,a,b,c,d⟩ := G.cvx h
  --> s : ℝ;  a : 0 ≤ s;  b : s ≤ 1;  c : i < nn → r = xx i + s * (xx (i + 1) - xx i)
  --> d : ∀ (v : ℕ → ℝ), v (nn + 1) = v nn → pl v r = v i + s * (v (i + 1) - v i) ∧ deriv (pl v) r = slp v i
  have p := G.pos h
  --> p : 0 < r
  simp only [pc,le_min_iff] at H
  --> H : 0 ≤ (k * Numerics.sl (u i) (u (i + 1)) i + l * Numerics.sl (v i) (v (i + 1)) i - t) * xx i + 2 * k * u i + 2 * l * v i + q ∧ 0 ≤ if i < nn then (k * Numerics.sl (u i) (u (i + 1)) i + l * Numerics.sl (v i) (v (i + 1)) i - t) * xx (i + 1) + 2 * k * u (i + 1) + 2 * l * v (i + 1) + q else k * Numerics.sl (u i) (u (i + 1)) i + l * Numerics.sl (v i) (v (i + 1)) i - t
  generalize hA : k*Numerics.sl (u i) (u (i+1)) i+l*Numerics.sl (v i) (v (i+1)) i-t = A at H
  --> A : ℝ;  hA : k * Numerics.sl (u i) (u (i + 1)) i + l * Numerics.sl (v i) (v (i + 1)) i - t = A
  --> H : 0 ≤ A * xx i + 2 * k * u i + 2 * l * v i + q ∧ 0 ≤ if i < nn then A * xx (i + 1) + 2 * k * u (i + 1) + 2 * l * v (i + 1) + q else A
  have : 0 ≤ A*r+(2*k*pl u r+2*l*pl v r+q) := by
    rw [(d u eu).1,(d v ev).1]
    --> ⊢ 0 ≤ A * r + (2 * k * (u i + s * (u (i + 1) - u i)) + 2 * l * (v i + s * (v (i + 1) - v i)) + q)
    rcases h.le.lt_or_eq with j|rfl
    --> j : i < nn
    · rw [if_pos j] at H; rw [c j]; /-> H : 0 ≤ A * xx i + 2 * k * u i + 2 * l * v i + q ∧ 0 ≤ A * xx (i + 1) + 2 * k * u (i + 1) + 2 * l * v (i + 1) + q  ⊢ 0 ≤ A * (xx i + s * (xx (i + 1) - xx i)) + … -/ linarith [mul_nonneg a H.2,mul_nonneg (sub_nonneg.2 b) H.1]
    --> h : In nn r;  sq : ∀ (v : ℕ → ℝ), v (nn + 1) = v nn → pl v r ^ 2 ≤ max (v nn ^ 2) (v (nn + 1) ^ 2)
    --> c : nn < nn → r = xx nn + s * (xx (nn + 1) - xx nn)
    --> d : ∀ (v : ℕ → ℝ), v (nn + 1) = v nn → pl v r = v nn + s * (v (nn + 1) - v nn) ∧ deriv (pl v) r = slp v nn
    --> hA : k * Numerics.sl (u nn) (u (nn + 1)) nn + l * Numerics.sl (v nn) (v (nn + 1)) nn - t = A
    --> H : 0 ≤ A * xx nn + 2 * k * u nn + 2 * l * v nn + q ∧ 0 ≤ if nn < nn then A * xx (nn + 1) + 2 * k * u (nn + 1) + 2 * l * v (nn + 1) + q else A
    --> ⊢ 0 ≤ A * r + (2 * k * (u nn + s * (u (nn + 1) - u nn)) + 2 * l * (v nn + s * (v (nn + 1) - v nn)) + q)
    · rw [if_neg (lt_irrefl _)] at H; rw [eu,ev]; /-> H : 0 ≤ A * xx nn + 2 * k * u nn + 2 * l * v nn + q ∧ 0 ≤ A  ⊢ 0 ≤ A * r + (2 * k * (u nn + s * (u nn - u nn)) + 2 * l * (v nn + s * (v nn - v nn)) + q) -/ nlinarith [h.lo,H.1,H.2]
  have := div_nonneg this p.le
  --> this : 0 ≤ (A * r + (2 * k * pl u r + 2 * l * pl v r + q)) / r
  rw [add_div,mul_div_cancel_right₀ _ p.ne'] at this
  --> this : 0 ≤ A + (2 * k * pl u r + 2 * l * pl v r + q) / r
  simp only [dv,(d u eu).2,(d v ev).2,slp,Numerics.sl] at hA ⊢
  --> hA : k * ((u (i + 1) - u i) / (xx (i + 1) - xx i) - max (u i ^ 2) (u (i + 1) ^ 2)) + l * ((v (i + 1) - v i) / (xx (i + 1) - xx i) - max (v i ^ 2) (v (i + 1) ^ 2)) - t = A
  --> ⊢ t ≤ k * ((u (i + 1) - u i) / (xx (i + 1) - xx i) + 2 * pl u r / r - pl u r ^ 2) + l * ((v (i + 1) - v i) / (xx (i + 1) - xx i) + 2 * pl v r / r - pl v r ^ 2) + q / r
  linear_combination this - hA + k*sq u eu+l*sq v ev
lemma Grid.cosb {i j k a b c z} (ha : In i a) (hb : In j b) (hc : In k c) (hk : k < nn) (hz : |z| ≤ 1) (e : c^2 = a^2+b^2-2*a*b*z) (A : ℝ) :
    A*z ≤ cp A i j - co A i j * x2 (k+if 0 < A then 0 else 1) := by
  unfold cp co x2
  by_cases h : i = 0 ∨ j = 0 ∨ i = nn ∨ j = nn
  --> h : i = 0 ∨ j = 0 ∨ i = nn ∨ j = nn  ⊢ (long)
  · simp only [if_pos h,zero_mul,sub_zero]
    --> ⊢ A * z ≤ |A|
    exact (le_abs_self _).trans (by rw [abs_mul]; /-> ⊢ |A| * |z| ≤ |A| -/ exact mul_le_of_le_one_right (abs_nonneg _) hz)
  --> h : ¬(i = 0 ∨ j = 0 ∨ i = nn ∨ j = nn)  ⊢ (long)
  simp only [if_neg h]
  --> ⊢ A * z ≤ A + (if 0 < A then A / (2 * xx (i + 1) * xx (j + 1)) else A / (2 * xx i * xx j)) * (if 0 < A then max (xx (i + 1) - xx j) (xx (j + 1) - xx i) else max 0 (max (xx i - xx (j + 1)) (xx j - xx (i + 1)))) ^ 2 - (if 0 < A then A / (2 * xx (i + 1) * xx (j + 1)) else A / (2 * xx i * xx j)) * xx (k + if 0 < A then 0 else 1) ^ 2
  have := ha.le; have := hb.le
  --> this✝ : i ≤ nn;  this : j ≤ nn
  have a1 := ha.hi (by omega); have b1 := hb.hi (by omega); have c1 := hc.hi hk
  --> a1 : a < xx (i + 1);  b1 : b < xx (j + 1);  c1 : c < xx (k + 1)
  have a0 := ha.lo; have b0 := hb.lo; have c0 := hc.lo
  --> a0 : xx i < a;  b0 : xx j < b;  c0 : xx k < c
  have ap := G.pos ha; have bp := G.pos hb; have cp := G.pos hc
  --> ap : 0 < a;  bp : 0 < b;  cp : 0 < c
  have z1 : 0 ≤ 1-z := by linarith [le_abs_self z]
  split_ifs with hA
  --> hA : 0 < A
  --> ⊢ A * z ≤ A + A / (2 * xx (i + 1) * xx (j + 1)) * … ^ 2 - A / (2 * xx (i + 1) * xx (j + 1)) * xx (k + 0) ^ 2
  · have := ap.trans a1; have := bp.trans b1
    --> this✝ : 0 < xx (i + 1);  this : 0 < xx (j + 1)
    have d : (a-b)^2 ≤ max (xx (i+1)-xx j) (xx (j+1)-xx i)^2 := by apply sq_le_sq' <;> linarith [le_max_left (xx (i+1)-xx j) (xx (j+1)-xx i),le_max_right (xx (i+1)-xx j) (xx (j+1)-xx i)]
    have f : 2*a*b*(1-z) ≤ 2*xx (i+1)*xx (j+1)*(1-z) := by gcongr
    have g := pow_le_pow_left₀ (G.nonneg hc.le) c0.le 2
    --> g : xx k ^ 2 ≤ c ^ 2
    have p : 0 < 2*xx (i+1)*xx (j+1) := by positivity
    have q := div_mul_cancel₀ A p.ne'
    --> q : A / (2 * xx (i + 1) * xx (j + 1)) * (2 * xx (i + 1) * xx (j + 1)) = A
    rw [add_zero]
    --> ⊢ A * z ≤ … - A / (2 * xx (i + 1) * xx (j + 1)) * xx k ^ 2
    linear_combination (A/(2*xx (i+1)*xx (j+1)))*(d+f+g+e)+(1-z)*q
  --> hA : ¬0 < A  ⊢ A * z ≤ A + A / (2 * xx i * xx j) * … ^ 2 - A / (2 * xx i * xx j) * xx (k + 1) ^ 2
  · have x1 := G.s 0 (by omega)
    --> x1 : xx 0 < xx (0 + 1)
    rw [G.z] at x1
    --> x1 : 0 < xx (0 + 1)
    have : 0 < xx i := x1.trans_le (G.mono (by omega) ha.le)
    have : 0 < xx j := x1.trans_le (G.mono (by omega) hb.le)
    have d : max 0 (max (xx i-xx (j+1)) (xx j-xx (i+1)))^2 ≤ (a-b)^2 := by
      rw [←sq_abs (a-b)]
      --> ⊢ max 0 (max (xx i - xx (j + 1)) (xx j - xx (i + 1))) ^ 2 ≤ |a - b| ^ 2
      exact pow_le_pow_left₀ (le_max_left _ _) (max_le (abs_nonneg _) (max_le (by linarith [le_abs_self (a-b)]) (by linarith [neg_abs_le (a-b)]))) 2
    have f : 2*xx i*xx j*(1-z) ≤ 2*a*b*(1-z) := by gcongr
    have g := pow_le_pow_left₀ cp.le c1.le 2
    --> g : c ^ 2 ≤ xx (k + 1) ^ 2
    have p : 0 < 2*xx i*xx j := by positivity
    have q := div_mul_cancel₀ A p.ne'
    --> q : A / (2 * xx i * xx j) * (2 * xx i * xx j) = A
    have : 0 ≤ -A := by linarith
    linear_combination (-A/(2*xx i*xx j))*(d+f+g-e)+(1-z)*q
end
lemma ka0 (c a) : 0 ≤ ka c a := by unfold ka; /-> ⊢ 0 ≤ if a = 0 then 1 / (2 * 966.1) else if a = 1 then if c = 1 then 1 / (2 * 5506.63564) else 1 / (2 * 1836.15267) else if a = 2 then 1 / (2 * 3670.48297) else 0 -/ split_ifs <;> norm_num
def UU (c a b d i j k : ℕ) : ℝ :=
  let A := gm c a b i*gm c a d j
  let e := er c a b d i j
  if k = nn then ka c a*(|A|+e) else min (ka c a*(|A|+e)) (ka c a*(cp A i j+e)-ka c a*co A i j*x2 (k+if 0 < A then 0 else 1))
def cs (i j l) (x : X) := ∑ k, nv i j k x*nv i l k x
lemma cs_comm (i j l x) : cs i j l x = cs i l j x := by simp only [cs,mul_comm]
def cell (r : ℝ) := Nat.findGreatest (xx · < r) nn
def Gen (x : X) := ∀ i j, i ≠ j → In (cell ‖x i-x j‖) ‖x i-x j‖
def gv (c : ℕ) (i j : Fin 5) := gg c (ty c i) (ty c j)
def LL (c i) := loc (Finset.univ.erase i) (fun j => pl (gv c i j)) (fun j => dv (gv c i j)) i
def cr (c : ℕ) (i j l) (x : X) := ka c (ty c (i : Fin 5))*(pl (gv c i j) ‖x i-x j‖*pl (gv c i l) ‖x i-x l‖*cs i j l x)
def pp (c : ℕ) (i j) (x : X) := ka c (ty c (i : Fin 5))*(dv (gv c i j) ‖x i-x j‖-pl (gv c i j) ‖x i-x j‖^2)
lemma ty4 (c i) : ty c i < 4 := by unfold ty; /-> ⊢ (if c = 1 ∧ i = 4 then 3 else if i < 2 then i else 2) < 4 -/ split_ifs <;> omega
variable (H : N.Facts)
include H
lemma grid : Grid := ⟨H.1.2.1,fun i h => (H.1.2.2 i (by omega)).1⟩
lemma gen : ∀ᵐ x, Gen x := by
  simp only [Gen,ae_all_iff]
  --> ⊢ ∀ (i i_1 : Fin 5), i ≠ i_1 → ∀ᵐ (a : X), In (cell ‖a i - a i_1‖) ‖a i - a i_1‖
  intro i j h
  --> i j : Fin 5;  h : i ≠ j  ⊢ ∀ᵐ (a : X), In (cell ‖a i - a j‖) ‖a i - a j‖
  filter_upwards [ae_distinct,ae_all_iff.2 fun n => ae_r h (xx n)] with x a b
  --> x : X;  a : ∀ (i j : Fin 5), i ≠ j → x i ≠ x j;  b : ∀ (i_1 : ℕ), ‖x i - x j‖ ≠ xx i_1
  --> ⊢ In (cell ‖x i - x j‖) ‖x i - x j‖
  exact (grid H).ex (norm_sub_pos_iff.2 (a i j h)) fun ⟨n,e⟩ => b n e.symm
lemma cr_le {c} (hc : c < nc) {x} (g : Gen x) {i j l : Fin 5} (ij : i ≠ j) (il : i ≠ l) (jl : j ≠ l) :
    cr c i j l x ≤ UU c (ty c i) (ty c j) (ty c l) (cell ‖x i-x j‖) (cell ‖x i-x l‖) (cell ‖x j-x l‖) := by
  have G := grid H
  --> G : Grid
  have p := G.pos (g i j ij); have q := G.pos (g i l il)
  --> p : 0 < ‖x i - x j‖;  q : 0 < ‖x i - x l‖
  have z : |cs i j l x| ≤ 1 := by
    have := Finset.sum_mul_sq_le_sq_mul_sq .univ (nv i j · x) (nv i l · x)
    --> this : (∑ i_1, nv i j i_1 x * nv i l i_1 x) ^ 2 ≤ (∑ i_1, nv i j i_1 x ^ 2) * ∑ i_1, nv i l i_1 x ^ 2
    rwa [nv_sq p,nv_sq q,mul_one,sq_le_one_iff_abs_le_one] at this
  have e : ‖x j-x l‖^2 = ‖x i-x j‖^2+‖x i-x l‖^2-2*‖x i-x j‖*‖x i-x l‖*cs i j l x := by
    simp only [EuclideanSpace.real_norm_sq_eq,cs,nv,Fin.sum_univ_three,PiLp.sub_apply]; field
  have b (j : Fin 5) (h : i ≠ j) : |pl (gv c i j) ‖x i-x j‖-gm c (ty c i) (ty c j) (cell ‖x i-x j‖)| ≤ gd c (ty c i) (ty c j) (cell ‖x i-x j‖) := by
    have k (u v w : ℝ) (h : u ≤ w ∧ w ≤ v ∨ v ≤ w ∧ w ≤ u) : |w-(u+v)/2| ≤ |v-u|/2 := by
      rw [abs_le]; /-> ⊢ -(|v - u| / 2) ≤ w - (u + v) / 2 ∧ w - (u + v) / 2 ≤ |v - u| / 2 -/ rcases h with h|h <;> constructor <;> linarith [h.1,h.2,le_abs_self (v-u),neg_abs_le (v-u)]
    exact k _ _ _ (G.btw (g i j h) (H.2.2.1 c hc _ (ty4 _ _) _ (ty4 _ _)))
  have m (A : ℝ) : A*cs i j l x ≤ |A| := (le_abs_self _).trans (by rw [abs_mul]; /-> A : ℝ  ⊢ |A| * |cs i j l x| ≤ |A| -/ exact mul_le_of_le_one_right (abs_nonneg _) z)
  have k {u v a b d e : ℝ} (h : |u-a| ≤ d) (k : |v-b| ≤ e) : u*v*cs i j l x ≤ a*b*cs i j l x+(d*(|b|+e)+|a| *e) := by
    have d0 := (abs_nonneg _).trans h
    --> d0 : 0 ≤ d
    have : |(u-a)*(b+(v-b))+a*(v-b)| ≤ d*(|b|+e)+|a| *e := by
      grw [abs_add_le,abs_mul,abs_mul,abs_add_le,h,k]
    linarith [m ((u-a)*(b+(v-b))+a*(v-b))]
  have k := k (b j ij) (b l il)
  --> k : pl (gv c i j) ‖x i - x j‖ * pl (gv c i l) ‖x i - x l‖ * cs i j l x ≤ gm c (ty c ↑i) (ty c ↑j) (cell ‖x i - x j‖) * gm c (ty c ↑i) (ty c ↑l) (cell ‖x i - x l‖) * cs i j l x + (gd c (ty c ↑i) (ty c ↑j) (cell ‖x i - x j‖) * (|gm c (ty c ↑i) (ty c ↑l) (cell ‖x i - x l‖)| + gd c (ty c ↑i) (ty c ↑l) (cell ‖x i - x l‖)) + |gm c (ty c ↑i) (ty c ↑j) (cell ‖x i - x j‖)| * gd c (ty c ↑i) (ty c ↑l) (cell ‖x i - x l‖))
  rw [←er] at k
  --> k : … ≤ … + er c (ty c ↑i) (ty c ↑j) (ty c ↑l) (cell ‖x i - x j‖) (cell ‖x i - x l‖)
  have k0 := ka0 c (ty c i)
  --> k0 : 0 ≤ ka c (ty c ↑i)
  simp only [cr,UU]
  generalize gm c _ _ _ * gm c _ _ _ = A at k ⊢
  --> A : ℝ;  k : … ≤ A * cs i j l x + …  ⊢ (long)
  by_cases h : cell ‖x j-x l‖ = nn
  --> h : cell ‖x j - x l‖ = nn  ⊢ (long)
  · rw [if_pos h]; /-> ⊢ ka c (ty c ↑i) * (pl (gv c i j) ‖x i - x j‖ * pl (gv c i l) ‖x i - x l‖ * cs i j l x) ≤ ka c (ty c ↑i) * (|A| + er c (ty c ↑i) (ty c ↑j) (ty c ↑l) (cell ‖x i - x j‖) (cell ‖x i - x l‖)) -/ linear_combination ka c (ty c i)*(k+m A)
  --> h : ¬cell ‖x j - x l‖ = nn  ⊢ (long)
  rw [if_neg h]; apply le_min
  --> ⊢ ka c (ty c ↑i) * (pl (gv c i j) ‖x i - x j‖ * pl (gv c i l) ‖x i - x l‖ * cs i j l x) ≤ ka c (ty c ↑i) * (|A| + er c (ty c ↑i) (ty c ↑j) (ty c ↑l) (cell ‖x i - x j‖) (cell ‖x i - x l‖))
  · linear_combination ka c (ty c i)*(k+m A)
  --> ⊢ ka c (ty c ↑i) * (pl (gv c i j) ‖x i - x j‖ * pl (gv c i l) ‖x i - x l‖ * cs i j l x) ≤ ka c (ty c ↑i) * (cp A (cell ‖x i - x j‖) (cell ‖x i - x l‖) + er c (ty c ↑i) (ty c ↑j) (ty c ↑l) (cell ‖x i - x j‖) (cell ‖x i - x l‖)) - ka c (ty c ↑i) * co A (cell ‖x i - x j‖) (cell ‖x i - x l‖) * x2 (cell ‖x j - x l‖ + if 0 < A then 0 else 1)
  · linear_combination ka c (ty c i)*(k+G.cosb (g i j ij) (g i l il) (g j l jl) ((g j l jl).le.lt_of_ne h) z e A)
lemma tri {c} (hc : c < nc) {x} (g : Gen x) (i j l : Fin 5) (h : i < j ∧ j < l) :
    cr c i j l x+cr c j i l x+cr c l i j x ≤ tt c (ty c i) (ty c j) (ty c l) (cell ‖x j-x i‖)+tt c (ty c i) (ty c l) (ty c j) (cell ‖x l-x i‖)+tt c (ty c j) (ty c l) (ty c i) (cell ‖x l-x j‖) := by
  have ij := h.1.ne; have jl := h.2.ne; have il := (h.1.trans h.2).ne
  --> ij : i ≠ j;  jl : j ≠ l;  il : i ≠ l
  have b := (H.2.2.2.2.2.2.2.2.1 c hc _ (ty4 c i) _ (ty4 c j) _ (ty4 c l)).resolve_left (by
    --> ⊢ ¬¬((ty c ↑i < ty c ↑j ∨ ty c ↑i = 2 ∧ ty c ↑j = 2) ∧ (ty c ↑j < ty c ↑l ∨ ty c ↑j = 2 ∧ ty c ↑l = 2) ∧ (ty c ↑l < 3 ∨ c = 1) ∧ ¬(c = 1 ∧ ty c ↑i = 2 ∧ ty c ↑l = 2))
    clear ij jl il g H; revert i j l; /-> ⊢ ∀ (i j l : Fin 5), i < j ∧ j < l → … -/ by_cases k : c = 1 <;> simp only [ty,k] <;> decide)
  --> b : bad c (ty c ↑i) (ty c ↑j) (ty c ↑l) = 0
  have nf {i j k a b c} (ha : In i a) (hb : In j b) (hc : In k c) (t : c ≤ a+b) : ¬(i < nn ∧ j < nn ∧ far i j ≤ k) := by
    rintro ⟨p,q,r⟩
    --> p : i < nn;  q : j < nn;  r : far i j ≤ k  ⊢ False
    have := (H.2.1 i p j q).resolve_left (by have := hc.le; /-> this : k ≤ nn  ⊢ ¬nn < far i j -/ omega)
    --> this : xx (i + 1) + xx (j + 1) ≤ xx (far i j)
    linarith [(grid H).mono r hc.le,ha.hi p,hb.hi q,hc.lo]
  have s {f : ℕ → ℕ} (h : ∑ i ∈ Finset.range (nn+1), f i = 0) (r) : f (cell r) = 0 := Finset.sum_eq_zero_iff.1 h _ (Finset.mem_range_succ_iff.2 (Nat.findGreatest_le _))
  have o {p : Prop} {d : Decidable p} (h : @ite ℕ p d 0 1 = 0) : p := by by_contra k; /-> k : ¬p  ⊢ False -/ simp [k] at h
  have b := o (s (s (s b ‖x i-x j‖) ‖x i-x l‖) ‖x j-x l‖)
  have b := ((b.resolve_left (nf (g i j ij) (g i l il) (g j l jl) (by simpa only [dist_eq_norm] using dist_triangle_left (x j) (x l) (x i)))).resolve_left (nf (g i j ij) (g j l jl) (g i l il) (norm_sub_le_norm_sub_add_norm_sub _ _ _))).resolve_left (nf (g i l il) (g j l jl) (g i j ij) (by simpa only [dist_eq_norm] using dist_triangle_right (x i) (x j) (x l)))
  refine (add_le_add (add_le_add (cr_le H hc g ij il jl) (cr_le H hc g ij.symm jl il)) (cr_le H hc g il.symm jl.symm ij)).trans ?_
  --> ⊢ UU c (ty c ↑i) (ty c ↑j) (ty c ↑l) (cell ‖x i - x j‖) (cell ‖x i - x l‖) (cell ‖x j - x l‖) + UU c (ty c ↑j) (ty c ↑i) (ty c ↑l) (cell ‖x j - x i‖) (cell ‖x j - x l‖) (cell ‖x i - x l‖) + UU c (ty c ↑l) (ty c ↑i) (ty c ↑j) (cell ‖x l - x i‖) (cell ‖x l - x j‖) (cell ‖x i - x j‖) ≤ …
  rw [norm_sub_rev (x j) (x i),norm_sub_rev (x l) (x i),norm_sub_rev (x l) (x j)]
  --> ⊢ … + UU c (ty c ↑j) (ty c ↑i) (ty c ↑l) (cell ‖x i - x j‖) (cell ‖x j - x l‖) (cell ‖x i - x l‖) + UU c (ty c ↑l) (ty c ↑i) (ty c ↑j) (cell ‖x i - x l‖) (cell ‖x j - x l‖) (cell ‖x i - x j‖) ≤ tt c (ty c ↑i) (ty c ↑j) (ty c ↑l) (cell ‖x i - x j‖) + tt c (ty c ↑i) (ty c ↑l) (ty c ↑j) (cell ‖x i - x l‖) + tt c (ty c ↑j) (ty c ↑l) (ty c ↑i) (cell ‖x j - x l‖)
  exact b
lemma star (c) {x} (g : Gen x) (i a b d e : Fin 5) (h : (Finset.univ.erase i).val = [a,b,d,e] ∧ i ≠ a ∧ i ≠ b ∧ i ≠ d ∧ i ≠ e) :
    ka c (ty c i)*LL c i x = pp c i a x+pp c i b x+pp c i d x+pp c i e x-2*(cr c i a b x+cr c i a d x+cr c i a e x+cr c i b d x+cr c i b e x+cr c i d e x) := by
  have n (j) (h : i ≠ j) := congrArg (ka c (ty c i)*pl (gv c i j) ‖x i-x j‖^2 * ·) (nv_sq ((grid H).pos (g i j h)))
  --> n : ∀ (j : Fin 5), i ≠ j → ka c (ty c ↑i) * pl (gv c i j) ‖x i - x j‖ ^ 2 * ∑ k, nv i j k x ^ 2 = ka c (ty c ↑i) * pl (gv c i j) ‖x i - x j‖ ^ 2 * 1
  have s (f : Fin 5 → ℝ) : ∑ j ∈ Finset.univ.erase i, f j = f a+(f b+(f d+f e)) := by rw [Finset.sum,h.1]; /-> ⊢ (Multiset.map (fun j => f j) ↑[a, b, d, e]).sum = f a + (f b + (f d + f e)) -/ simp
  simp only [LL,loc,fld,s,pp,cr,cs,Fin.sum_univ_three] at n ⊢
  --> n : ∀ (j : Fin 5), i ≠ j → … * (nv i j 0 x ^ 2 + nv i j 1 x ^ 2 + nv i j 2 x ^ 2) = …  ⊢ (long)
  linear_combination -(n a h.2.1+n b h.2.2.1+n d h.2.2.2.1+n e h.2.2.2.2)
lemma cert {c} (hc : c < nc) {x} (g : Gen x) : ∑ j : Fin 5, ∑ i : Fin 5, (if i < j then cw c i j (cell ‖x j-x i‖)-qq c i j (cell ‖x j-x i‖)/‖x j-x i‖ else 0) ≤ ∑ i : Fin 5, ka c (ty c i)*LL c i x := by
  have p (i j : Fin 5) (h : i < j) : tau c i j (cell ‖x j-x i‖) ≤ pp c i j x+pp c j i x+qq c i j (cell ‖x j-x i‖)/‖x j-x i‖ := by
    unfold pp; rw [norm_sub_rev (x i)]
    --> ⊢ tau c (↑i) (↑j) (cell ‖x j - x i‖) ≤ ka c (ty c ↑i) * (dv (gv c i j) ‖x j - x i‖ - pl (gv c i j) ‖x j - x i‖ ^ 2) + ka c (ty c ↑j) * (dv (gv c j i) ‖x j - x i‖ - pl (gv c j i) ‖x j - x i‖ ^ 2) + …
    have k := g j i h.ne'
    --> k : In (cell ‖x j - x i‖) ‖x j - x i‖
    exact (grid H).pair k (H.2.2.1 c hc _ (ty4 _ _) _ (ty4 _ _)) (H.2.2.1 c hc _ (ty4 _ _) _ (ty4 _ _)) (ka0 _ _) (ka0 _ _) (H.2.2.2.2.1 c hc j j.2 i h _ (Nat.lt_succ_of_le k.le))
  have P := Finset.sum_le_sum (s := .univ) fun i _ => Finset.sum_le_sum (s := Finset.univ.filter (i < ·)) fun j h => p i j (Finset.mem_filter.1 h).2
  --> P : ∑ i, ∑ i_1 with i < i_1, tau c (↑i) (↑i_1) (cell ‖x i_1 - x i‖) ≤ ∑ i, ∑ i_1 with i < i_1, (pp c i i_1 x + pp c i_1 i x + qq c (↑i) (↑i_1) (cell ‖x i_1 - x i‖) / ‖x i_1 - x i‖)
  have T := Finset.sum_le_sum (s := .univ) fun i _ => Finset.sum_le_sum (s := .univ) fun j _ => Finset.sum_le_sum (s := Finset.univ.filter (i < j ∧ j < ·)) fun l h => tri H hc g i j l (Finset.mem_filter.1 h).2
  --> T : ∑ i, ∑ i_1, ∑ i_2 with i < i_1 ∧ i_1 < i_2, (cr c i i_1 i_2 x + cr c i_1 i i_2 x + cr c i_2 i i_1 x) ≤ ∑ i, ∑ i_1, ∑ i_2 with i < i_1 ∧ i_1 < i_2, (tt c (ty c ↑i) (ty c ↑i_1) (ty c ↑i_2) (cell ‖x i_1 - x i‖) + tt c (ty c ↑i) (ty c ↑i_2) (ty c ↑i_1) (cell ‖x i_2 - x i‖) + tt c (ty c ↑i_1) (ty c ↑i_2) (ty c ↑i) (cell ‖x i_2 - x i_1‖))
  simp only [Finset.sum_filter,Fin.sum_univ_five,Fin.reduceLT,and_true,and_false,↓reduceIte,add_zero,zero_add] at P T ⊢
  rw [star H c g 0 1 2 3 4 (by decide),star H c g 1 0 2 3 4 (by decide),star H c g 2 0 1 3 4 (by decide),star H c g 3 0 1 2 4 (by decide),star H c g 4 0 1 2 3 (by decide)]
  simp [tau,Finset.sum_range_succ] at P T ⊢
  linarith
end Z
end
end

-- Module Main
theorem Facts.N (h : _root_.Facts) : N.Facts := …  -- left out, as it's much like another proof
section
noncomputable section
namespace Z
set_option maxHeartbeats 2000000
open QM Filter Topology Numerics Real
lemma stat {f : X → ℝ} (hf : Tempered f) (h0 : ∀ x, 0 ≤ f x) {C Y : ℝ} (hC : ∀ x, f x ≤ C) (hY : ∀ᵐ x, kinetic S.mass f x ≤ Y) {ε : ℝ} (hε : 0 < ε) :
    ∀ᶠ ψ in nearGround S, ∫ x, (f x*(kinetic S.mass ψ x+(S.potential x-S.groundEnergy)*ψ x^2)+ψ x*∑ i, ∑ k, pd (unitOf i k) f x*pd (unitOf i k) ψ x/(2*S.mass i)) ≤ ε := by
  have e (C : ℝ) {d : ℝ} (h : 0 < d) : ∀ᶠ t : ℝ in 𝓝 0, t*C < d := ContinuousAt.eventually_lt (by fun_prop) (by fun_prop) (by simpa)
  obtain ⟨t,t0,t1,t2⟩ := ((e C one_half_pos).and (e Y (half_pos hε))).exists_gt
  --> t : ℝ;  t0 : 0 < t;  t1 : t * C < 1 / 2;  t2 : t * Y < ε / 2
  filter_upwards [nearGround_state (lt_add_of_pos_right S.groundEnergy (mul_pos t0 (half_pos hε)))] with ψ ⟨h,he⟩
  --> ψ : Config 5 → ℝ;  h : S.IsState ψ;  he : S.energy ψ < S.groundEnergy + t * (ε / 2)
  have T := (tst h).trial
  --> T : Trial ψ
  have V := reg.weight
  --> V : Weight S.potential
  have lo (x) : 1/2 ≤ 1-t*f x := by nlinarith [hC x]
  have hg : Tempered fun x => √(1-t*f x) := Tempered.sqrt (by fun_prop) one_half_pos lo
  have sq (x) : √(1-t*f x)^2 = 1-t*f x := sq_sqrt (by linarith [lo x])
  have dg : ∀ᵐ x, ∀ v, pd v (fun x => √(1-t*f x)) x*(2*√(1-t*f x)) = -t*pd v f x := by
    filter_upwards [hf.ae_differentiableAt] with x D v
    --> x : X;  D : DifferentiableAt ℝ f x;  v : X
    have p : 0 < 1-t*f x := by linarith [lo x]
    rw [pd_comp ((((hasDerivAt_id' (f x)).const_mul t).const_sub 1).sqrt p.ne') D]; /-> ⊢ -(t * 1) / (2 * √(1 - t * f x)) * pd v f x * (2 * √(1 - t * f x)) = -t * pd v f x -/ field
  obtain ⟨g,eg⟩ : ∃ g : X → ℝ, ∀ x, √(1-t*f x) = g x := ⟨_,fun _ => rfl⟩
  simp only [eg] at hg sq dg
  --> hg : Tempered fun x => g x;  sq : ∀ (x : X), g x ^ 2 = 1 - t * f x
  --> dg : ∀ᵐ (x : X), ∀ (v : X), pd v (fun x => g x) x * (2 * g x) = -t * pd v f x
  have U : Trial fun x => g x*ψ x := by fun_prop
  have key : ∀ᵐ x, t*(f x*(kinetic S.mass ψ x+(S.potential x-S.groundEnergy)*ψ x^2)+ψ x*∑ i, ∑ k, pd (unitOf i k) f x*pd (unitOf i k) ψ x/(2*S.mass i))+(kinetic S.mass (fun x => g x*ψ x) x+S.potential x*(g x*ψ x)^2) ≤ (kinetic S.mass ψ x+S.potential x*ψ x^2)+(t^2*Y-S.groundEnergy)*ψ x^2+S.groundEnergy*(g x*ψ x)^2 := by
    filter_upwards [dg,hY,hg.ae_differentiableAt] with x d y D
    --> x : X;  d : ∀ (v : X), pd v (fun x => g x) x * (2 * g x) = -t * pd v f x;  y : kinetic S.mass f x ≤ Y
    --> D : DifferentiableAt ℝ (fun x => g x) x
    have a (v) : pd v (fun x => g x*ψ x) x^2 ≤ (1-t*f x)*pd v ψ x^2-t*ψ x*(pd v f x*pd v ψ x)+t^2*pd v f x^2*ψ x^2 := by
      rw [pd_mul D (tdiff (tst h) x)]
      --> ⊢ (pd v (fun x => g x) x * ψ x + g x * pd v ψ x) ^ 2 ≤ …
      have b := congrArg (·^2) (d v)
      --> b : (pd v (fun x => g x) x * (2 * g x)) ^ 2 = (-t * pd v f x) ^ 2
      simp only [mul_pow,sq] at b
      --> b : pd v (fun x => g x) x ^ 2 * (2 ^ 2 * (1 - t * f x)) = (-t) ^ 2 * pd v f x ^ 2
      have : pd v g x^2 ≤ t^2*pd v f x^2 := by nlinarith [lo x,sq_nonneg (pd v g x)]
      linear_combination ψ x^2*this+ψ x*pd v ψ x*d v+pd v ψ x^2*sq x
    have := Finset.sum_le_sum (s := .univ) fun i _ => Finset.sum_le_sum (s := .univ) fun k _ => div_le_div_of_nonneg_right (a (unitOf i k)) (mul_pos two_pos (mpos i)).le
    --> this : ∑ i, ∑ i_1, pd (unitOf i i_1) (fun x => g x * ψ x) x ^ 2 / (2 * S.mass i) ≤ ∑ i, ∑ i_1, ((1 - t * f x) * pd (unitOf i i_1) ψ x ^ 2 - t * ψ x * (pd (unitOf i i_1) f x * pd (unitOf i i_1) ψ x) + t ^ 2 * pd (unitOf i i_1) f x ^ 2 * ψ x ^ 2) / (2 * S.mass i)
    simp only [kinetic_eq,gradSqOf,Fin.sum_univ_five,Fin.sum_univ_three,mul_pow,sq] at this y ⊢
    linear_combination this+t^2*ψ x^2*y
  have k1 := kint T; have k2 := kint U
  --> k1 : Integrable (fun x => kinetic S.mass ψ x) volume
  --> k2 : Integrable (fun x => kinetic S.mass (fun x => g x * ψ x) x) volume
  have I : Integrable fun x => f x*(kinetic S.mass ψ x+(S.potential x-S.groundEnergy)*ψ x^2)+ψ x*∑ i, ∑ k, pd (unitOf i k) f x*pd (unitOf i k) ψ x/(2*S.mass i) := by simp only [kinetic_eq,gradSqOf]; /-> ⊢ Integrable (fun x => f x * (∑ i, (∑ k, pd (unitOf i k) ψ x ^ 2) / (2 * S.mass i) + …) + …) volume -/ fun_prop
  have J {u : X → ℝ} (h : Trial u) : Integrable fun x => kinetic S.mass u x+S.potential x*u x^2 := (kint h).add (by fun_prop)
  have K {u : X → ℝ} (h : Trial u) (c : ℝ) : Integrable fun x => c*u x^2 := by fun_prop
  have := integral_mono_ae ((I.const_mul t).fun_add (J U)) (((J T).fun_add (K T _)).fun_add (K U _)) key
  --> this : ∫ (x : X), t * (f x * (kinetic S.mass ψ x + (S.potential x - S.groundEnergy) * ψ x ^ 2) + ψ x * ∑ i, ∑ k, pd (unitOf i k) f x * pd (unitOf i k) ψ x / (2 * S.mass i)) + (kinetic S.mass (fun x => g x * ψ x) x + S.potential x * (g x * ψ x) ^ 2) ≤ ∫ (x : X), kinetic S.mass ψ x + S.potential x * ψ x ^ 2 + (t ^ 2 * Y - S.groundEnergy) * ψ x ^ 2 + S.groundEnergy * (g x * ψ x) ^ 2
  rw [integral_add (I.const_mul t) (J U),integral_add ((J T).fun_add (K T _)) (K U _),integral_add (J T) (K T _)] at this
  simp only [integral_const_mul,h.2.2.2] at this
  --> this : (t * ∫ (a : X), f a * (kinetic S.mass ψ a + (S.potential a - S.groundEnergy) * ψ a ^ 2) + ψ a * ∑ i, ∑ k, pd (unitOf i k) f a * pd (unitOf i k) ψ a / (2 * S.mass i)) + ∫ (a : X), kinetic S.mass (fun x => g x * ψ x) a + S.potential a * (g a * ψ a) ^ 2 ≤ (∫ (a : Fin 5 → Space), kinetic S.mass ψ a + S.potential a * ψ a ^ 2) + (t ^ 2 * Y - S.groundEnergy) * 1 + S.groundEnergy * ∫ (a : Fin 5 → Space), (g a * ψ a) ^ 2
  have a := atl U
  --> a : S.groundEnergy * ∫ (x : X), (g x * ψ x) ^ 2 ≤ S.energy fun x => g x * ψ x
  unfold Particles.energy at a he
  --> he : ∫ (x : Fin 5 → Space), kinetic S.mass ψ x + S.potential x * ψ x ^ 2 < S.groundEnergy + t * (ε / 2)
  --> a : … ≤ ∫ (x : Fin 5 → Space), kinetic S.mass (fun x => g x * ψ x) x + S.potential x * (fun x => g x * ψ x) x ^ 2
  refine le_of_mul_le_mul_left ?_ t0
  --> ⊢ t * … ≤ t * ε
  linear_combination this+a+he+t*t2
def ga (a r : ℝ) := √(a/π)^3*exp (-a*r^2)
def ss (a r : ℝ) := ∫ t in 0..r, 4*π*ga a t*t^2
lemma ga0 (a r) : 0 ≤ ga a r := by unfold ga; positivity
lemma ga1 {a} (h : 0 < a) (r) : ga a r ≤ √(a/π)^3 := mul_le_of_le_one_right (by positivity) (exp_le_one_iff.2 (by nlinarith [sq_nonneg r]))
@[fun_prop] lemma gac (a) : Continuous (ga a) := by unfold ga; fun_prop
lemma ssd (a r) : HasDerivAt (ss a) (4*π*ga a r*r^2) r := (Continuous.integral_hasStrictDerivAt (f := fun t => 4*π*ga a t*t^2) (by fun_prop) 0 r).hasDerivAt
@[fun_prop] lemma ssc (a) : Continuous (ss a) := continuous_iff_continuousAt.2 fun r => (ssd a r).continuousAt
lemma ss0 (a) {r} (h : 0 ≤ r) : 0 ≤ ss a r := intervalIntegral.integral_nonneg h fun t _ => by have := ga0 a t; /-> this : 0 ≤ ga a t  ⊢ 0 ≤ 4 * π * ga a t * t ^ 2 -/ positivity
lemma ss1 {a r} (ha : 0 < a) (h : 0 ≤ r) : ss a r ≤ 1 := by
  have d (t : ℝ) : HasDerivAt (fun r => 2*√(a/π)*((∫ t in 0..r, exp (-a*t^2))-r*exp (-a*r^2))) (4*π*ga a t*t^2) t := by
    refine (((Continuous.integral_hasStrictDerivAt (f := fun t => exp (-a*t^2)) (by fun_prop) 0 t).hasDerivAt.fun_sub ((hasDerivAt_id' t).fun_mul ((hasDerivAt_pow 2 t).const_mul (-a)).exp)).const_mul _).congr_deriv ?_
    --> ⊢ 2 * √(a / π) * (rexp (-a * t ^ 2) - (1 * rexp (-a * t ^ 2) + t * (rexp (-a * t ^ 2) * (-a * (↑2 * t ^ (2 - 1)))))) = 4 * π * ga a t * t ^ 2
    rw [ga,pow_succ _ 2,sq_sqrt (by positivity)]; push_cast; /-> ⊢ 2 * √(a / π) * (rexp (-a * t ^ 2) - (1 * rexp (-a * t ^ 2) + t * (rexp (-a * t ^ 2) * (-a * (2 * t ^ 1))))) = 4 * π * (a / π * √(a / π) * rexp (-a * t ^ 2)) * t ^ 2 -/ field
  rw [ss,intervalIntegral.integral_eq_sub_of_hasDerivAt (fun t _ => d t) (Continuous.intervalIntegrable (by fun_prop) _ _)]
  --> ⊢ 2 * √(a / π) * ((∫ (t : ℝ) in 0..r, rexp (-a * t ^ 2)) - r * rexp (-a * r ^ 2)) - 2 * √(a / π) * ((∫ (t : ℝ) in 0..0, rexp (-a * t ^ 2)) - 0 * rexp (-a * 0 ^ 2)) ≤ 1
  have b : ∫ t in 0..r, exp (-a*t^2) ≤ √(π/a)/2 := by
    rw [←integral_gaussian_Ioi,intervalIntegral.integral_of_le h]
    --> ⊢ ∫ (x : ℝ) in Set.Ioc 0 r, rexp (-a * x ^ 2) ∂volume ≤ ∫ (x : ℝ) in Set.Ioi 0, rexp (-a * x ^ 2)
    exact setIntegral_mono_set (integrable_exp_neg_mul_sq ha).integrableOn (.of_forall fun _ => (exp_pos _).le) (.of_forall Set.Ioc_subset_Ioi_self)
  have c : √(a/π)*√(π/a) = 1 := by rw [←sqrt_mul (by positivity),sqrt_eq_one]; /-> ⊢ a / π * (π / a) = 1 -/ field
  have e : 0 ≤ r*exp (-a*r^2) := by positivity
  rw [intervalIntegral.integral_same]
  --> ⊢ … - 2 * √(a / π) * (0 - 0 * rexp (-a * 0 ^ 2)) ≤ 1
  linear_combination 2*√(a/π)*(b+e)+c
def sg (a r : ℝ) := ss a r/r^2
lemma sgb {a r} (ha : 0 < a) (h : 0 ≤ r) : |sg a r| ≤ 4*π*√(a/π)^3*r := by
  have : ‖ss a r‖ ≤ 4*π*√(a/π)^3*r^2*|r-0| := intervalIntegral.norm_integral_le_of_norm_le_const fun t ht => by
    --> t : ℝ;  ht : t ∈ Set.uIoc 0 r  ⊢ ‖4 * π * ga a t * t ^ 2‖ ≤ 4 * π * √(a / π) ^ 3 * r ^ 2
    rw [Set.uIoc_of_le h] at ht
    --> ht : t ∈ Set.Ioc 0 r
    obtain ⟨_,_⟩ := ht
    --> left✝ : 0 < t;  right✝ : t ≤ r
    have := ga0 a t; have := ga1 ha t
    --> this✝ : 0 ≤ ga a t;  this : ga a t ≤ √(a / π) ^ 3
    rw [norm_of_nonneg (by positivity)]; /-> ⊢ 4 * π * ga a t * t ^ 2 ≤ 4 * π * √(a / π) ^ 3 * r ^ 2 -/ gcongr
  rw [sub_zero,abs_of_nonneg h,norm_eq_abs] at this
  --> this : |ss a r| ≤ 4 * π * √(a / π) ^ 3 * r ^ 2 * r
  rw [sg,abs_div,abs_sq]; /-> ⊢ |ss a r| / r ^ 2 ≤ 4 * π * √(a / π) ^ 3 * r -/ exact div_le_of_le_mul₀ (by positivity) (by positivity) (by linarith)
def yy (a v r) := sg a |r| *pl v r
def dy (a v r) := 4*π*ga a r*pl v r+sg a r*deriv (pl v) r
lemma yc {a} (ha : 0 < a) (v) : Continuous (yy a v) := by
  refine Continuous.fun_mul (continuous_iff_continuousAt.2 fun r => ?_) (pl_cont v)
  --> r : ℝ  ⊢ ContinuousAt (fun i => sg a |i|) r
  rcases eq_or_ne r 0 with rfl|h
  --> ⊢ ContinuousAt (fun i => sg a |i|) 0
  · rw [ContinuousAt,show sg a |0| = 0 by simp [sg]]
    --> ⊢ Tendsto (fun i => sg a |i|) (𝓝 0) (𝓝 0)
    exact squeeze_zero_norm (fun r => sgb ha (abs_nonneg r)) (Continuous.tendsto' (by fun_prop) _ _ (by simp))
  --> h : r ≠ 0
  · exact ContinuousAt.div₀ (by fun_prop) (by fun_prop) (by positivity)
lemma gas {a} (ha : 0 < a) (i j) : Slow fun x : X => ga a ‖x i-x j‖ := .of_bounded (by fun_prop) _ fun x => (abs_of_nonneg (ga0 _ _)).trans_le (ga1 ha _)
lemma yr (G : Grid) {a} (ha : 0 < a) (v) : Rad (yy a v) (dy a v) := by
  have s (i j) : Slow fun x : X => sg a ‖x i-x j‖ := Slow.mono (g := fun x : X => 4*π*√(a/π)^3*‖x i-x j‖) (by fun_prop) (by unfold sg; fun_prop) fun x => sgb ha (norm_nonneg _)
  refine ⟨(yc ha v).continuousOn,⟨_,Set.countable_range xx,fun r p q => ?_⟩,fun i j => ?_,fun i j => ?_⟩
  --> r : ℝ;  p : r > 0;  q : r ∉ Set.range xx  ⊢ HasDerivAt (yy a v) (dy a v r - 2 * yy a v r / r) r
  · refine ((((ssd a r).fun_div (hasDerivAt_pow 2 r) (by positivity)).fun_mul (G.der v (G.ex p q)).differentiableAt.hasDerivAt).congr_of_eventuallyEq ?_).congr_deriv ?_
    --> ⊢ yy a v =ᶠ[𝓝 r] fun i => ss a i / i ^ 2 * pl v i
    · filter_upwards [eventually_gt_nhds p] with t h; /-> t : ℝ;  h : 0 < t  ⊢ yy a v t = ss a t / t ^ 2 * pl v t -/ simp [yy,sg,abs_of_pos h]
    --> ⊢ (4 * π * ga a r * r ^ 2 * r ^ 2 - ss a r * (↑2 * r ^ (2 - 1))) / (r ^ 2) ^ 2 * pl v r + ss a r / r ^ 2 * deriv (pl v) r = dy a v r - 2 * yy a v r / r
    · simp only [dy,yy,sg,abs_of_pos p]; push_cast; /-> ⊢ (4 * π * ga a r * r ^ 2 * r ^ 2 - ss a r * (2 * r ^ 1)) / (r ^ 2) ^ 2 * pl v r + ss a r / r ^ 2 * deriv (pl v) r = 4 * π * ga a r * pl v r + ss a r / r ^ 2 * deriv (pl v) r - 2 * (ss a r / r ^ 2 * pl v r) / r -/ field
  --> i j : Fin 5  ⊢ Slow fun x => yy a v ‖x i - x j‖
  · simpa only [yy,abs_norm] using (s i j).mul (pl_slow v i j)
  --> i j : Fin 5  ⊢ Weight fun x => dy a v ‖x i - x j‖
  · exact ((((Slow.const (4*π)).mul (gas ha i j)).mul (pl_slow v i j)).add ((s i j).mul (dp_slow v i j))).weight
lemma tail {d : ℝ} (h : 0 < d) : ∀ᶠ a in atTop, ∀ r ≥ d, 4*π*ga a r ≤ 1/2 := by
  have := ((tendsto_rpow_mul_exp_neg_mul_atTop_nhds_zero (3:ℕ) (d^2) (by positivity)).const_mul (4*π)).eventually_lt_const (u := 1/2) (by simp)
  --> this : ∀ᶠ (a : ℝ) in atTop, 4 * π * (a ^ ↑3 * rexp (-d ^ 2 * a)) < 1 / 2
  filter_upwards [this,eventually_ge_atTop 1] with a p q r hr
  --> a : ℝ;  p : 4 * π * (a ^ ↑3 * rexp (-d ^ 2 * a)) < 1 / 2;  q : 1 ≤ a;  r : ℝ;  hr : r ≥ d
  refine le_trans ?_ p.le
  --> ⊢ 4 * π * ga a r ≤ 4 * π * (a ^ ↑3 * rexp (-d ^ 2 * a))
  rw [ga,rpow_natCast]
  --> ⊢ 4 * π * (√(a / π) ^ 3 * rexp (-a * r ^ 2)) ≤ 4 * π * (a ^ 3 * rexp (-d ^ 2 * a))
  gcongr _*(?_^3*exp ?_)
  --> ⊢ √(a / π) ≤ a
  · rw [sqrt_le_left (by linarith)]; /-> ⊢ a / π ≤ a ^ 2 -/ exact (div_le_self (by linarith) (by linarith [two_le_pi])).trans (by nlinarith)
  --> ⊢ -a * r ^ 2 ≤ -d ^ 2 * a
  · nlinarith [pow_le_pow_left₀ h.le hr 2]
def wf (z : ℕ) (r : ℝ) := (pw z) (cell r)/r
lemma wfw (z) (j) : Weight fun x : X => (wf z) ‖x j-x 1‖ := by
  have m : Measurable cell := measurable_findGreatest fun k _ => measurableSet_Ioi
  refine Slow.div_weight (.of_bounded ((measurable_from_nat (f := (pw z))).comp (m.comp (by fun_prop))) (∑ i ∈ Finset.range (nn+1), |(pw z) i|) fun x => ?_) (by fun_prop)
  --> x : X  ⊢ |pw z (cell ‖x j - x 1‖)| ≤ ∑ i ∈ Finset.range (nn + 1), |pw z i|
  exact Finset.single_le_sum (f := fun i => |(pw z) i|) (fun _ _ => abs_nonneg _) (Finset.mem_range_succ_iff.2 (Nat.findGreatest_le _))
section
variable (H : N.Facts)
include H
lemma pw0 {z} (hz : z < nc) (r) : 0 ≤ (pw z) (cell r) := (H.1.2.2 _ (Nat.lt_succ_of_le (Nat.findGreatest_le _))).2 z hz
lemma tilt {z} (hz : z < nc) (z1 : z ≠ 1) {ψ : X → ℝ} (h : Test ψ) : ct z*(∫ x, ψ x^2)+mean (fun x => (wf z) ‖x 2-x 1‖) ψ+mean (fun x => (wf z) ‖x 3-x 1‖) ψ+mean (fun x => (wf z) ‖x 4-x 1‖) ψ ≤ TT ψ+(lam z)*mean S.potential ψ := by
  have T := h.trial
  --> T : Trial ψ
  choose n hn e using fun i => bar (Finset.univ.erase i) (fun j => (grid H).rad (gv z i j)) (one i) i (by simp [one]) (f := fun _ => 1) (by fun_prop) (by simp) h
  --> n : Fin 5 → X → ℝ;  hn : ∀ (i : Fin 5), Null (n i)
  --> e : ∀ (i : Fin 5), ∀ᵐ (x : X), (1 * loc (Finset.univ.erase i) (fun j => pl (gv z i j)) (fun j => dv (gv z i j)) i x + ∑ k, fld (Finset.univ.erase i) (fun j => pl (gv z i j)) i k x * pd (dir (one i) k) (fun x => 1) x) * ψ x ^ 2 ≤ 1 * kin (one i) ψ x + n i x
  have I {w : X → ℝ} (h : Weight w) : Integrable fun x => w x*ψ x^2 := by fun_prop
  have i0 := I (Weight.const (ct z)); have i (j) := I ((wfw z) j); have iv := (I reg.weight).const_mul (lam z)
  --> i0 : Integrable (fun x => ct z * ψ x ^ 2) volume
  --> i : ∀ (j : Fin 5), Integrable (fun x => wf z ‖x j - x 1‖ * ψ x ^ 2) volume
  --> iv : Integrable (fun x => lam z * (S.potential x * ψ x ^ 2)) volume
  simp only [mean,TT,←integral_const_mul]
  --> ⊢ (((∫ (a : X), ct z * ψ a ^ 2) + ∫ (x : Fin 5 → Space), wf z ‖x 2 - x 1‖ * ψ x ^ 2) + ∫ (x : Fin 5 → Space), wf z ‖x 3 - x 1‖ * ψ x ^ 2) + ∫ (x : Fin 5 → Space), wf z ‖x 4 - x 1‖ * ψ x ^ 2 ≤ (∫ (x : Fin 5 → Space), kinetic S.mass ψ x) + ∫ (a : Fin 5 → Space), lam z * (S.potential a * ψ a ^ 2)
  rw [←integral_add i0 (i 2),←integral_add (i0.fun_add (i 2)) (i 3),←integral_add ((i0.fun_add (i 2)).fun_add (i 3)) (i 4),←integral_add (kint T) iv]
  --> ⊢ ∫ (a : X), ct z * ψ a ^ 2 + wf z ‖a 2 - a 1‖ * ψ a ^ 2 + wf z ‖a 3 - a 1‖ * ψ a ^ 2 + wf z ‖a 4 - a 1‖ * ψ a ^ 2 ≤ ∫ (a : Fin 5 → Space), kinetic S.mass ψ a + lam z * (S.potential a * ψ a ^ 2)
  refine (Null.sum (s := .univ) fun i _ => (hn i).mul (ka z (ty z i))).le (((i0.add (i 2)).add (i 3)).add (i 4)) ((kint T).add iv) ?_
  --> ⊢ ∀ᵐ (x : X), ct z * ψ x ^ 2 + wf z ‖x 2 - x 1‖ * ψ x ^ 2 + wf z ‖x 3 - x 1‖ * ψ x ^ 2 + wf z ‖x 4 - x 1‖ * ψ x ^ 2 ≤ kinetic S.mass ψ x + lam z * (S.potential x * ψ x ^ 2) + ∑ i, ka z (ty z ↑i) * n i x
  filter_upwards [ae_all_iff.2 e,gen H] with x e g
  --> x : X;  e : ∀ (i : Fin 5), …;  g : Gen x
  have e (i) : LL z i x*ψ x^2 ≤ kin (one i) ψ x+n i x := by simpa [pd_const,LL] using e i
  have a := Finset.sum_le_sum (s := .univ) fun (i : Fin 5) _ => mul_le_mul_of_nonneg_left (e i) (ka0 z (ty z i))
  --> a : ∑ i, ka z (ty z ↑i) * (LL z i x * ψ x ^ 2) ≤ ∑ i, ka z (ty z ↑i) * (kin (one i) ψ x + n i x)
  have c := cert H hz g
  --> c : (∑ j, ∑ i, if i < j then cw z (↑i) (↑j) (cell ‖x j - x i‖) - qq z (↑i) (↑j) (cell ‖x j - x i‖) / ‖x j - x i‖ else 0) ≤ ∑ i, ka z (ty z ↑i) * LL z i x
  simp only [Fin.sum_univ_five] at a c ⊢
  --> ⊢ … ≤ … + (ka z (ty z ↑0) * n 0 x + ka z (ty z ↑1) * n 1 x + ka z (ty z ↑2) * n 2 x + ka z (ty z ↑3) * n 3 x + ka z (ty z ↑4) * n 4 x)
  rw [kin0,pot]
  --> ⊢ … ≤ kin (one 0) ψ x / (2 * 966.1) + kin (one 1) ψ x / (2 * 1836.15267) + (kin (one 2) ψ x + kin (one 3) ψ x + kin (one 4) ψ x) / (2 * 3670.48297) + lam z * ((fun x => 1 / ‖x 1 - x 0‖ - 1 / ‖x 2 - x 0‖ - 1 / ‖x 2 - x 1‖ - 1 / ‖x 3 - x 0‖ - 1 / ‖x 3 - x 1‖ + 1 / ‖x 3 - x 2‖ - 1 / ‖x 4 - x 0‖ - 1 / ‖x 4 - x 1‖ + 1 / ‖x 4 - x 2‖ + 1 / ‖x 4 - x 3‖) x * ψ x ^ 2) + …
  simp [z1,ka,ty,cw,qq,ct,wf,Finset.sum_range_succ] at a c ⊢
  linear_combination a+ψ x^2*c
lemma vir (z) {b} (l : ee b ≤ S.groundEnergy) (u : S.groundEnergy ≤ ee (b+1)) : ∀ᶠ ψ in nearGround S, TT ψ+(lam z)*mean S.potential ψ ≤ max ((2*(lam z)-1)*ee b) ((2*(lam z)-1)*ee (b+1))+0.001 := by
  have m : (2*(lam z)-1)*S.groundEnergy ≤ max ((2*(lam z)-1)*ee b) ((2*(lam z)-1)*ee (b+1)) := by
    rw [le_max_iff]; /-> ⊢ (2 * lam z - 1) * S.groundEnergy ≤ (2 * lam z - 1) * ee b ∨ (2 * lam z - 1) * S.groundEnergy ≤ (2 * lam z - 1) * ee (b + 1) -/ rcases le_total (2*(lam z)-1) 0 with h|h <;> [left;right] <;> nlinarith
  set E := S.groundEnergy with hE
  have e1 : ∀ᶠ s : ℝ in 𝓝 0, 0 < 1+s*(1-(lam z)) := ContinuousAt.eventually_lt (by fun_prop) (by fun_prop) (by simp)
  have e2 : ∀ᶠ s : ℝ in 𝓝 0, s*(1+s-(1-(lam z))^2*E) < 0.001 := ContinuousAt.eventually_lt (by fun_prop) (by fun_prop) (by norm_num)
  obtain ⟨s,s0,s1,s2⟩ := (e1.and e2).exists_gt
  --> s : ℝ;  s0 : 0 < s;  s1 : 0 < 1 + s * (1 - lam z);  s2 : s * (1 + s - (1 - lam z) ^ 2 * E) < 1e-3
  filter_upwards [nearGround_state (lt_add_of_pos_right S.groundEnergy (pow_pos s0 2))] with ψ ⟨h,he⟩
  --> ψ : Config 5 → ℝ;  h : S.IsState ψ;  he : S.energy ψ < S.groundEnergy + s ^ 2
  have k {t : ℝ} (p : 0 < t) : t^2*E ≤ TT ψ+t*mean S.potential ψ := (mul_le_mul_of_nonneg_left (sc_le h (inv_pos.2 p)) (sq_nonneg t)).trans_eq (by field)
  rw [en (tst h).trial,←hE] at he
  --> he : TT ψ + mean S.potential ψ < E + s ^ 2
  refine le_of_mul_le_mul_left ?_ s0
  --> ⊢ s * (TT ψ + lam z * mean S.potential ψ) ≤ s * (… + 1e-3)
  linear_combination k s1+(1+s)*he+s*m+s*s2
lemma bin : ∃ b < nb, ee b ≤ S.groundEnergy ∧ S.groundEnergy ≤ ee (b+1) := by
  obtain ⟨l,a,b,-⟩ := H.2.2.2.2.2.2.2.1
  --> l : 0 < lam 0;  a : lam 0 ^ 2 * ee 0 < ct 0;  b : 0 ≤ ee nb
  have lo : ct 0/(lam 0)^2 ≤ S.groundEnergy := reg.le_groundEnergy_iff_states.2 fun ψ h => by
    --> ψ : (Fin 5 → Space) → ℝ;  h : S.IsState ψ  ⊢ ct 0 / lam 0 ^ 2 ≤ S.energy ψ
    obtain ⟨φ,p,q,r,s⟩ := scale h l
    --> φ : X → ℝ;  p : Test φ;  q : ∫ (x : X), φ x ^ 2 = 1 / lam 0 ^ 15
    --> r : TT φ = lam 0 ^ 2 * TT ψ / lam 0 ^ 15
    --> s : mean S.potential φ = lam 0 * mean S.potential ψ / lam 0 ^ 15
    have t := tilt H (one_pos.trans H.1.1) zero_ne_one p
    --> t : (ct 0 * ∫ (x : X), φ x ^ 2) + mean (fun x => wf 0 ‖x 2 - x 1‖) φ + mean (fun x => wf 0 ‖x 3 - x 1‖) φ + mean (fun x => wf 0 ‖x 4 - x 1‖) φ ≤ TT φ + lam 0 * mean S.potential φ
    have w (j) : 0 ≤ mean (fun x => (wf 0) ‖x j-x 1‖) φ := integral_nonneg fun x => mul_nonneg (div_nonneg (pw0 H (one_pos.trans H.1.1) _) (norm_nonneg _)) (sq_nonneg _)
    rw [q,r,s] at t
    --> t : ct 0 * (1 / lam 0 ^ 15) + mean (fun x => wf 0 ‖x 2 - x 1‖) φ + mean (fun x => wf 0 ‖x 3 - x 1‖) φ + mean (fun x => wf 0 ‖x 4 - x 1‖) φ ≤ lam 0 ^ 2 * TT ψ / lam 0 ^ 15 + lam 0 * (lam 0 * mean S.potential ψ / lam 0 ^ 15)
    rw [en (tst h).trial,div_le_iff₀ (by positivity),←div_le_div_iff_of_pos_right (pow_pos l 15)]
    --> ⊢ ct 0 / lam 0 ^ 15 ≤ (TT ψ + mean S.potential ψ) * lam 0 ^ 2 / lam 0 ^ 15
    linear_combination t+w 2+w 3+w 4
  have lo : ee 0 < S.groundEnergy := ((lt_div_iff₀' (by positivity)).2 a).trans_le lo
  have hi : S.groundEnergy ≤ 0 := by
    have := reg.neBot
    --> this : (nearGround S).NeBot
    obtain ⟨ψ,h,-⟩ := (nearGround_state (lt_add_one S.groundEnergy)).exists
    --> ψ : (Fin 5 → Space) → ℝ;  h : S.IsState ψ
    exact ge_of_tendsto (x := 𝓝[>] (0:ℝ)) ((Continuous.tendsto' (f := fun t : ℝ => t^2*TT ψ+t*mean S.potential ψ) (by fun_prop) 0 0 (by simp)).mono_left nhdsWithin_le_nhds) (eventually_nhdsWithin_of_forall fun t p => sc_le h p)
  have := hi.trans b
  --> this : S.groundEnergy ≤ ee nb
  generalize nb = n at this
  --> n : ℕ;  this : S.groundEnergy ≤ ee n  ⊢ ∃ b < n, ee b ≤ S.groundEnergy ∧ S.groundEnergy ≤ ee (b + 1)
  induction n with
  --> this : S.groundEnergy ≤ ee 0  ⊢ ∃ b < 0, ee b ≤ S.groundEnergy ∧ S.groundEnergy ≤ ee (b + 1)
  | zero => linarith
  | succ n ih =>
    --> ih : S.groundEnergy ≤ ee n → ∃ b < n, ee b ≤ S.groundEnergy ∧ S.groundEnergy ≤ ee (b + 1)
    --> this : S.groundEnergy ≤ ee (n + 1)
    --> ⊢ ∃ b < n + 1, ee b ≤ S.groundEnergy ∧ S.groundEnergy ≤ ee (b + 1)
    rcases le_total S.groundEnergy (ee n) with h|h
    --> h : S.groundEnergy ≤ ee n
    · obtain ⟨b,p,q⟩ := ih h; /-> b : ℕ;  p : b < n;  q : ee b ≤ S.groundEnergy ∧ S.groundEnergy ≤ ee (b + 1) -/ exact ⟨b,by omega,q⟩
    --> h : ee n ≤ S.groundEnergy
    · exact ⟨n,by omega,h,this⟩
lemma contact {b} (hb : b < nb) (hE : S.groundEnergy ≤ ee (b+1)) : ∀ᶠ a in atTop, ∀ᶠ ψ in nearGround S,
    4*π*0.99999999*mean (fun x => ga a ‖x 4-x 1‖) ψ ≤ kap b*mean (fun x => (wf (ch b)) ‖x 4-x 1‖) ψ+1 := by
  have G := grid H
  --> G : Grid
  obtain ⟨hn,k0,m1,ke,M⟩ := H.2.2.2.2.2.1 b hb
  --> hn : nr b ≤ nn;  k0 : 0 ≤ kap b;  m1 : 1 ≤ mm b 0;  ke : kk b (nn + 1) = kk b nn
  --> M : ∀ i < nn + 2, 0 ≤ mm b i ∧ (i < nr b ∨ mm b i = 0)
  have B := H.2.2.2.2.2.2.1 b hb
  --> B : ∀ i < nr b, 0 ≤ pc kr (kk b i) (kk b (i + 1)) 0 (kk b i) (kk b (i + 1)) (-1) (ee (b + 1) - ww i - ct 1) i ∧ ∀ s < 2, 2 * max (kk b i) (kk b (i + 1)) * mm b (i + s) ≤ (mm b (i + 1) - mm b i) / (xx (i + 1) - xx i) + kap b * pw (ch b) i * xx i
  have mz (i) (p : nr b ≤ i) (q : i < nn+2) : mm b i = 0 := (M i q).2.resolve_left (by omega)
  have me : mm b (nn+1) = mm b nn := by rw [mz,mz] <;> omega
  have m0 {i r} (h : In i r) : 0 ≤ pl (mm b) r := by
    have := h.le
    --> this : i ≤ nn
    rcases G.btw h me with k|k <;> exact (M _ (by omega)).1.trans k.1
  have mZ {i r} (h : In i r) (p : nr b ≤ i) : pl (mm b) r = 0 ∧ deriv (pl (mm b)) r = 0 := by
    have := h.le
    --> this : i ≤ nn
    simp [G.val _ h,(G.der _ h).deriv,slp,mz i p (by omega),mz (i+1) (by omega) (by omega)]
  have : pl (mm b) 0 = mm b 0 := by
    rw [pl,pln,Finset.sum_eq_zero,add_zero]
    --> ⊢ ∀ x ∈ Finset.range nn, slp (mm b) x * (min 0 (xx (x + 1)) - min 0 (xx x)) = 0
    intro i hi
    --> i : ℕ;  hi : i ∈ Finset.range nn  ⊢ slp (mm b) i * (min 0 (xx (i + 1)) - min 0 (xx i)) = 0
    have h := Finset.mem_range.1 hi
    --> h : i < nn
    rw [min_eq_left (G.nonneg h),min_eq_left (G.nonneg h.le)]; /-> ⊢ slp (mm b) i * (0 - 0) = 0 -/ simp
  obtain ⟨d,d0,hd⟩ := Metric.eventually_nhds_iff.1 (((pl_cont (mm b)).tendsto 0).eventually_const_lt (u := 0.99999999) (by linarith))
  --> d : ℝ;  d0 : d > 0;  hd : ∀ ⦃y : ℝ⦄, dist y 0 < d → 0.99999999 < pl (mm b) y
  filter_upwards [tail d0,eventually_gt_atTop 0] with a tl ha
  --> a : ℝ;  tl : ∀ r ≥ d, 4 * π * ga a r ≤ 1 / 2;  ha : 0 < a
  have Y := yr G ha (mm b)
  --> Y : Rad (yy a (mm b)) (dy a (mm b))
  have cy := yc ha (mm b)
  --> cy : Continuous (yy a (mm b))
  have rad {r} (h : In (cell r) r) : 4*π*0.99999999*ga a r-kap b*(wf (ch b)) r-1/2 ≤ dy a (mm b) r-2*pl (kk b) r*yy a (mm b) r := by
    have p := G.pos h; have w := pw0 H (H.2.2.2.2.2.2.2.1.2.2.2 b hb).1 r
    --> p : 0 < r;  w : 0 ≤ pw (ch b) (cell r)
    have g0 : 0 ≤ 4*π*ga a r := by have := ga0 a r; /-> this : 0 ≤ ga a r -/ positivity
    have u : 4*π*ga a r*0.99999999-1/2 ≤ 4*π*ga a r*pl (mm b) r := by
      rcases le_or_gt d r with k|k
      --> k : d ≤ r
      · linarith only [tl r k,mul_nonneg g0 (m0 h)]
      --> k : r < d
      · linarith only [mul_le_mul_of_nonneg_left (hd (y := r) (by simpa [abs_of_pos p])).le g0]
    have v : 2*pl (kk b) r*pl (mm b) r ≤ deriv (pl (mm b)) r+kap b*(pw (ch b)) (cell r)*r := by
      rcases le_or_gt (nr b) (cell r) with k|k
      --> k : nr b ≤ cell r
      · rw [(mZ h k).1,(mZ h k).2,mul_zero]; /-> ⊢ 0 ≤ 0 + kap b * pw (ch b) (cell r) * r -/ positivity
      --> k : cell r < nr b
      obtain ⟨t,t0,t1,-,e⟩ := G.cvx h
      --> t : ℝ;  t0 : 0 ≤ t;  t1 : t ≤ 1
      --> e : ∀ (v : ℕ → ℝ), v (nn + 1) = v nn → pl v r = v (cell r) + t * (v (cell r + 1) - v (cell r)) ∧ deriv (pl v) r = slp v (cell r)
      have t1 := sub_nonneg.2 t1
      --> t1 : 0 ≤ 1 - t
      have : pl (kk b) r ≤ max (kk b (cell r)) (kk b (cell r+1)) := le_max_iff.2 ((G.btw h ke).symm.imp (·.2) (·.2))
      have c := mul_le_mul_of_nonneg_right this (m0 h)
      --> c : pl (kk b) r * pl (mm b) r ≤ max (kk b (cell r)) (kk b (cell r + 1)) * pl (mm b) r
      rw [(e _ me).2,slp]; rw [(e _ me).1] at c ⊢
      --> c : pl (kk b) r * (mm b (cell r) + t * (mm b (cell r + 1) - mm b (cell r))) ≤ … * (mm b (cell r) + t * (mm b (cell r + 1) - mm b (cell r)))
      --> ⊢ 2 * pl (kk b) r * (mm b (cell r) + t * (mm b (cell r + 1) - mm b (cell r))) ≤ (mm b (cell r + 1) - mm b (cell r)) / (xx (cell r + 1) - xx (cell r)) + kap b * pw (ch b) (cell r) * r
      have b0 := (B _ k).2 0 two_pos
      --> b0 : 2 * max (kk b (cell r)) (kk b (cell r + 1)) * mm b (cell r + 0) ≤ (mm b (cell r + 1) - mm b (cell r)) / (xx (cell r + 1) - xx (cell r)) + kap b * pw (ch b) (cell r) * xx (cell r)
      rw [add_zero] at b0
      --> b0 : … * mm b (cell r) ≤ …
      linear_combination 2*c+(1-t)*b0+t*(B _ k).2 1 one_lt_two+kap b*(pw (ch b)) (cell r)*h.lo.le
    have s0 := ss0 a p.le
    --> s0 : 0 ≤ ss a r
    have e : (pw (ch b)) (cell r)/r = (pw (ch b)) (cell r)*r/r^2 := by field
    simp only [dy,yy,abs_of_pos p,sg,wf,e]
    --> ⊢ 4 * π * 0.99999999 * ga a r - kap b * (pw (ch b) (cell r) * r / r ^ 2) - 1 / 2 ≤ 4 * π * ga a r * pl (mm b) r + ss a r / r ^ 2 * deriv (pl (mm b)) r - 2 * pl (kk b) r * (ss a r / r ^ 2 * pl (mm b) r)
    linear_combination u+ss a r/r^2*v+kap b*(pw (ch b)) (cell r)*r/r^2*ss1 ha p.le
  have yZ {i r} (h : In i r) (p : xx (nr b) ≤ r) : nr b ≤ i := by
    by_contra k; /-> k : ¬nr b ≤ i  ⊢ False -/ linarith [h.hi (by omega),G.mono (show i+1 ≤ nr b by omega) hn]
  have R0 := G.nonneg hn
  --> R0 : 0 ≤ xx (nr b)
  obtain ⟨F,F0,⟨C,FC⟩,⟨K,FL⟩,FZ,FD⟩ : ∃ F : ℝ → ℝ, (∀ r, 0 ≤ F r) ∧ (∃ C, ∀ r, F r ≤ C) ∧ (∃ K, LipschitzWith K F) ∧ (∀ r ≥ xx (nr b), F r = 0) ∧ ∀ i r, In i r → HasDerivAt F (-yy a (mm b) r) r := by
    let P (r : ℝ) := ∫ t in r..xx (nr b), yy a (mm b) t
    have D (r) : HasDerivAt P (-yy a (mm b) r) r := intervalIntegral.integral_hasDerivAt_left (cy.intervalIntegrable _ _) (cy.stronglyMeasurableAtFilter _ _) cy.continuousAt
    have cP : ContDiff ℝ 1 P := contDiff_one_iff_deriv.2 ⟨fun r => (D r).differentiableAt,by rw [funext fun r => (D r).deriv]; /-> ⊢ Continuous fun r => -yy a (mm b) r -/ exact cy.neg⟩
    have mem (r : ℝ) : min (max r 0) (xx (nr b)) ∈ Set.Icc 0 (xx (nr b)) := by simp [R0]
    have z (r) (h : r ≥ xx (nr b)) : P (min (max r 0) (xx (nr b))) = 0 := by rw [min_eq_right (le_max_of_le_left h)]; /-> ⊢ P (xx (nr b)) = 0 -/ simp [P]
    refine ⟨fun r => P (min (max r 0) (xx (nr b))),fun r => ?_,?_,?_,z,fun i r h => ?_⟩
    --> r : ℝ  ⊢ 0 ≤ (fun r => P (min (max r 0) (xx (nr b)))) r
    · refine intervalIntegral.integral_nonneg_of_ae_restrict (mem r).2 ((ae_restrict_iff' measurableSet_Icc).2 ?_)
      --> ⊢ ∀ᵐ (x : ℝ), x ∈ Set.Icc (min (max r 0) (xx (nr b))) (xx (nr b)) → 0 x ≤ yy a (mm b) x
      filter_upwards [(Set.countable_range xx).ae_notMem volume] with t p q
      --> t : ℝ;  p : t ∉ Set.range xx;  q : t ∈ Set.Icc (min (max r 0) (xx (nr b))) (xx (nr b))
      --> ⊢ 0 t ≤ yy a (mm b) t
      exact mul_nonneg (div_nonneg (ss0 a (abs_nonneg _)) (sq_nonneg _)) (m0 (G.ex (((mem r).1.trans q.1).lt_of_ne fun e => p ⟨0,G.z.trans e⟩) p))
    --> ⊢ ∃ C, ∀ (r : ℝ), (fun r => P (min (max r 0) (xx (nr b)))) r ≤ C
    · obtain ⟨C,h⟩ := (isCompact_Icc (a := 0) (b := xx (nr b))).bddAbove_image cP.continuous.continuousOn
      --> C : ℝ;  h : C ∈ upperBounds (P '' Set.Icc 0 (xx (nr b)))
      exact ⟨C,fun r => h ⟨_,mem r,rfl⟩⟩
    --> ⊢ ∃ K, LipschitzWith K fun r => P (min (max r 0) (xx (nr b)))
    · obtain ⟨K,h⟩ := cP.locallyLipschitz.locallyLipschitzOn.exists_lipschitzOnWith_of_compact (isCompact_Icc (a := 0) (b := xx (nr b)))
      --> K : NNReal;  h : LipschitzOnWith K P (Set.Icc 0 (xx (nr b)))
      exact ⟨_,lipschitzOnWith_univ.1 (h.comp ((LipschitzWith.id.max_const 0).min_const (xx (nr b))).lipschitzOnWith fun r _ => mem r)⟩
    --> i : ℕ;  r : ℝ;  h : In i r  ⊢ HasDerivAt (fun r => P (min (max r 0) (xx (nr b)))) (-yy a (mm b) r) r
    · rcases le_or_gt (xx (nr b)) r with k|k
      --> k : xx (nr b) ≤ r
      · rw [yy,(mZ h (yZ h k)).1,mul_zero,neg_zero]
        --> ⊢ HasDerivAt (fun r => P (min (max r 0) (xx (nr b)))) 0 r
        exact (hasDerivAt_const r (0:ℝ)).congr_of_eventuallyEq ((eventually_ge_nhds ((G.mono (yZ h k) h.le).trans_lt h.lo)).mono z)
      --> k : r < xx (nr b)
      · refine (D r).congr_of_eventuallyEq ?_
        --> ⊢ (fun r => P (min (max r 0) (xx (nr b)))) =ᶠ[𝓝 r] P
        filter_upwards [eventually_ge_nhds (G.pos h),eventually_le_nhds k] with t p q
        --> t : ℝ;  p : 0 ≤ t;  q : t ≤ xx (nr b)  ⊢ P (min (max t 0) (xx (nr b))) = P t
        rw [max_eq_left p,min_eq_left q]
  obtain ⟨f,ef⟩ : ∃ f : X → ℝ, f = fun x => F ‖x 4-x 1‖ := ⟨_,rfl⟩
  have hf : Tempered f := ef ▸ (Tempered.of_lipschitz FL).comp (by fun_prop)
  have f0 (x) : 0 ≤ f x := ef ▸ F0 _
  have fd {x} (g : Gen x) (c k) : pd (dir c k) f x = (c 4-c 1)*(-yy a (mm b) ‖x 4-x 1‖)*nv 4 1 k x := ef ▸ pd_rad (G.pos (g 4 1 (by decide))) (FD _ _ (g 4 1 (by decide))) c k
  have un (i : Fin 5) (k) : unitOf i k = dir (one i) k := by funext l; /-> l : Fin 5  ⊢ unitOf i k l = dir (one i) k l -/ simp [dir,one,unitOf,Pi.single_apply]
  have fY (x) : kinetic S.mass f x ≤ ∑ i : Fin 5, ∑ k, (K*‖unitOf i k‖)^2/(2*S.mass i)*‖df 4 1‖^2 := by
    refine Finset.sum_le_sum fun i _ => Finset.sum_le_sum fun k _ => ?_
    --> i : Fin 5;  x✝¹ : i ∈ Finset.univ;  k : Fin 3;  x✝ : k ∈ Finset.univ
    --> ⊢ (fderiv ℝ f x) (Pi.single i (EuclideanSpace.single k 1)) ^ 2 / (2 * S.mass i) ≤ …
    have L : LipschitzWith (K*(1*‖df 4 1‖₊)) f := ef ▸ FL.comp (lipschitzWith_one_norm.comp (df 4 1).lipschitz)
    have p := pow_le_pow_left₀ (norm_nonneg _) ((fderiv ℝ f x).le_of_opNorm_le (norm_fderiv_le_of_lipschitz ℝ L) (unitOf i k)) 2
    --> p : ‖(fderiv ℝ f x) (unitOf i k)‖ ^ 2 ≤ (↑(K * (1 * ‖df 4 1‖₊)) * ‖unitOf i k‖) ^ 2
    rw [norm_eq_abs,sq_abs] at p
    --> p : (fderiv ℝ f x) (unitOf i k) ^ 2 ≤ (↑(K * (1 * ‖df 4 1‖₊)) * ‖unitOf i k‖) ^ 2
    refine (div_le_div_of_nonneg_right p (mul_pos two_pos (mpos i)).le).trans_eq ?_
    --> ⊢ (↑(K * (1 * ‖df 4 1‖₊)) * ‖unitOf i k‖) ^ 2 / (2 * S.mass i) = …
    push_cast; /-> ⊢ (↑K * (1 * ‖df 4 1‖) * ‖unitOf i k‖) ^ 2 / (2 * S.mass i) = … -/ ring
  have kp : 0 < KR := by norm_num [KR]
  filter_upwards [stat hf f0 (C := C) (fun x => ef ▸ FC _) (.of_forall fY) (div_pos kp four_pos),nearGround_state (lt_add_one S.groundEnergy)] with ψ st ⟨h,_⟩
  --> ψ : Config 5 → ℝ
  --> st : ∫ (x : X), f x * (kinetic S.mass ψ x + (S.potential x - S.groundEnergy) * ψ x ^ 2) + ψ x * ∑ i, ∑ k, pd (unitOf i k) f x * pd (unitOf i k) ψ x / (2 * S.mass i) ≤ KR / 4
  --> h : S.IsState ψ;  right✝ : S.energy ψ < S.groundEnergy + 1
  have t := tst h; have T := t.trial; have V := reg.weight
  --> t : Test ψ;  T : Trial ψ;  V : Weight S.potential
  choose n nn e using fun i => bar (Finset.univ.erase i) (fun j => G.rad (gv 1 i j)) (one i) i (by simp [one]) hf f0 t
  --> n : Fin 5 → X → ℝ;  nn : ∀ (i : Fin 5), Null (n i)
  --> e : ∀ (i : Fin 5), ∀ᵐ (x : X), (f x * loc (Finset.univ.erase i) (fun j => pl (gv 1 i j)) (fun j => dv (gv 1 i j)) i x + ∑ k, fld (Finset.univ.erase i) (fun j => pl (gv 1 i j)) i k x * pd (dir (one i) k) f x) * ψ x ^ 2 ≤ f x * kin (one i) ψ x + n i x
  obtain ⟨n1,N1,e1⟩ := bar {0,2,3} (fun j => G.rad (gv 1 1 j)) cm 1 (by simp [cm]) hf f0 t
  --> n1 : X → ℝ;  N1 : Null n1
  --> e1 : ∀ᵐ (x : X), (f x * loc {0, 2, 3} (fun j => pl (gv 1 1 j)) (fun j => dv (gv 1 1 j)) 1 x + ∑ k, fld {0, 2, 3} (fun j => pl (gv 1 1 j)) 1 k x * pd (dir cm k) f x) * ψ x ^ 2 ≤ f x * kin cm ψ x + n1 x
  obtain ⟨n4,N4,e4⟩ := bar {1} (fun j => G.rad (kk b)) rel 4 (by simpa using rel1) hf f0 t
  --> n4 : X → ℝ;  N4 : Null n4
  --> e4 : ∀ᵐ (x : X), (f x * loc {1} (fun j => pl (kk b)) (fun j => dv (kk b)) 4 x + ∑ k, fld {1} (fun j => pl (kk b)) 4 k x * pd (dir rel k) f x) * ψ x ^ 2 ≤ f x * kin rel ψ x + n4 x
  have N5 := Y.null rel1 (u := fun x => ψ x*ψ x) (by fun_prop)
  --> N5 : Null fun x => dy a (mm b) ‖x 4 - x 1‖ * (ψ x * ψ x) + ∑ k, yy a (mm b) ‖x 4 - x 1‖ * nv 4 1 k x * pd (dir rel k) (fun x => ψ x * ψ x) x
  have NN := (((((nn 0).mul (1/(2*966.1))).add (((nn 2).add (nn 3)).mul (1/(2*3670.48297)))).add (N1.mul (1/(2*5506.63564)))).add (N4.mul KR)).add (N5.mul (KR/2))
  --> NN : Null fun x => 1 / (2 * 966.1) * n 0 x + 1 / (2 * 3670.48297) * (n 2 x + n 3 x) + 1 / (2 * 5506.63564) * n1 x + KR * n4 x + KR / 2 * (dy a (mm b) ‖x 4 - x 1‖ * (ψ x * ψ x) + ∑ k, yy a (mm b) ‖x 4 - x 1‖ * nv 4 1 k x * pd (dir rel k) (fun x => ψ x * ψ x) x)
  have I {w : X → ℝ} (h : Weight w) : Integrable fun x => w x*ψ x^2 := by fun_prop
  have i1 := (I (gas ha 4 1).weight).const_mul (4*π*0.99999999)
  --> i1 : Integrable (fun x => 4 * π * 0.99999999 * (ga a ‖x 4 - x 1‖ * ψ x ^ 2)) volume
  have i2 := (I ((wfw (ch b)) 4)).const_mul (kap b)
  --> i2 : Integrable (fun x => kap b * (wf (ch b) ‖x 4 - x 1‖ * ψ x ^ 2)) volume
  have i3 := I (Weight.const (1/2))
  --> i3 : Integrable (fun x => 1 / 2 * ψ x ^ 2) volume
  have fin := le_trans (NN.le (((i1.sub' i2).sub' i3).const_mul (KR/2)) (by simp only [kinetic_eq,gradSqOf]; fun_prop) ?_) st
  --> fin : ∫ (x : X), KR / 2 * (4 * π * 0.99999999 * (ga a ‖x 4 - x 1‖ * ψ x ^ 2) - kap b * (wf (ch b) ‖x 4 - x 1‖ * ψ x ^ 2) - 1 / 2 * ψ x ^ 2) ≤ KR / 4
  · rw [integral_const_mul,integral_sub (i1.sub' i2) i3,integral_sub i1 i2] at fin
    --> fin : KR / 2 * (((∫ (a_1 : X), 4 * π * 0.99999999 * (ga a ‖a_1 4 - a_1 1‖ * ψ a_1 ^ 2)) - ∫ (a : X), kap b * (wf (ch b) ‖a 4 - a 1‖ * ψ a ^ 2)) - ∫ (a : X), 1 / 2 * ψ a ^ 2) ≤ KR / 4
    simp only [integral_const_mul,h.2.2.2] at fin
    --> fin : KR / 2 * (((4 * π * 0.99999999 * ∫ (a_1 : X), ga a ‖a_1 4 - a_1 1‖ * ψ a_1 ^ 2) - kap b * ∫ (a : X), wf (ch b) ‖a 4 - a 1‖ * ψ a ^ 2) - 1 / 2 * 1) ≤ KR / 4
    refine le_of_mul_le_mul_left ?_ kp
    --> ⊢ KR * (4 * π * 0.99999999 * mean (fun x => ga a ‖x 4 - x 1‖) ψ) ≤ KR * (… + 1)
    unfold mean; /-> ⊢ KR * (4 * π * 0.99999999 * ∫ (x : Fin 5 → Space), (fun x => ga a ‖x 4 - x 1‖) x * ψ x ^ 2) ≤ KR * ((kap b * ∫ (x : Fin 5 → Space), (fun x => wf (ch b) ‖x 4 - x 1‖) x * ψ x ^ 2) + 1) -/ linear_combination 2*fin
  filter_upwards [gen H,e 0,e1,e 2,e 3,e4] with x g e0 e1 e2 e3 e4
  --> x : X;  g : Gen x
  --> e0 : (f x * loc (Finset.univ.erase 0) (fun j => pl (gv 1 0 j)) (fun j => dv (gv 1 0 j)) 0 x + ∑ k, fld (Finset.univ.erase 0) (fun j => pl (gv 1 0 j)) 0 k x * pd (dir (one 0) k) f x) * ψ x ^ 2 ≤ f x * kin (one 0) ψ x + n 0 x
  --> e1 : (f x * loc {0, 2, 3} (fun j => pl (gv 1 1 j)) (fun j => dv (gv 1 1 j)) 1 x + ∑ k, fld {0, 2, 3} (fun j => pl (gv 1 1 j)) 1 k x * pd (dir cm k) f x) * ψ x ^ 2 ≤ f x * kin cm ψ x + n1 x
  --> e2 : (f x * loc (Finset.univ.erase 2) (fun j => pl (gv 1 2 j)) (fun j => dv (gv 1 2 j)) 2 x + ∑ k, fld (Finset.univ.erase 2) (fun j => pl (gv 1 2 j)) 2 k x * pd (dir (one 2) k) f x) * ψ x ^ 2 ≤ f x * kin (one 2) ψ x + n 2 x
  --> e3 : (f x * loc (Finset.univ.erase 3) (fun j => pl (gv 1 3 j)) (fun j => dv (gv 1 3 j)) 3 x + ∑ k, fld (Finset.univ.erase 3) (fun j => pl (gv 1 3 j)) 3 k x * pd (dir (one 3) k) f x) * ψ x ^ 2 ≤ f x * kin (one 3) ψ x + n 3 x
  --> e4 : (f x * loc {1} (fun j => pl (kk b)) (fun j => dv (kk b)) 4 x + ∑ k, fld {1} (fun j => pl (kk b)) 4 k x * pd (dir rel k) f x) * ψ x ^ 2 ≤ f x * kin rel ψ x + n4 x
  --> ⊢ (long)
  have r := g 4 1 (by decide)
  --> r : In (cell ‖x 4 - x 1‖) ‖x 4 - x 1‖  ⊢ (long)
  have ns := nv_sq (G.pos r)
  --> ns : ∑ k, nv 4 1 k x ^ 2 = 1  ⊢ (long)
  have z : pl (gv 1 1 4) = fun _ => 0 := by
    have z (i) (h : i < Numerics.nn+2) : gv 1 1 4 i = 0 := H.2.2.2.1 i h
    funext r; rw [pl,pln,z 0 (by omega),zero_add]
    --> r : ℝ  ⊢ ∑ i ∈ Finset.range Numerics.nn, slp (gv 1 1 4) i * (min r (xx (i + 1)) - min r (xx i)) = 0
    refine Finset.sum_eq_zero fun i hi => ?_
    --> i : ℕ;  hi : i ∈ Finset.range Numerics.nn
    have := Finset.mem_range.1 hi
    --> this : i < Numerics.nn
    simp [slp,z i (by omega),z (i+1) (by omega)]
  --> z : pl (gv 1 1 4) = fun x => 0  ⊢ (long)
  have l1 : loc {0,2,3} (fun j => pl (gv 1 1 j)) (fun j => dv (gv 1 1 j)) 1 x = LL 1 1 x := by
    rw [LL,show Finset.univ.erase (1:Fin 5) = {4,0,2,3} by decide]; /-> ⊢ … = loc {4, 0, 2, 3} (fun j => pl (gv 1 1 j)) (fun j => dv (gv 1 1 j)) 1 x -/ simp [loc,fld,dv,z]
  have c : 0 ≤ f x*(LL 1 0 x/(2*966.1)+LL 1 1 x/(2*5506.63564)+(LL 1 2 x+LL 1 3 x)/(2*3670.48297)+KR*(dv (kk b) ‖x 4-x 1‖-pl (kk b) ‖x 4-x 1‖^2)+S.potential x-S.groundEnergy) := by
    rcases le_or_gt (nr b) (cell ‖x 4-x 1‖) with k|k
    --> k : nr b ≤ cell ‖x 4 - x 1‖
    · simp [ef,FZ _ ((G.mono k r.le).trans r.lo.le)]
    --> k : cell ‖x 4 - x 1‖ < nr b
    refine mul_nonneg (f0 x) ?_
    --> ⊢ 0 ≤ … - S.groundEnergy
    have p := G.pair r ke ke kp.le le_rfl (B _ k).1
    --> p : ee (b + 1) - ww (cell ‖x 4 - x 1‖) - ct 1 ≤ KR * (dv (kk b) ‖x 4 - x 1‖ - pl (kk b) ‖x 4 - x 1‖ ^ 2) + 0 * (dv (kk b) ‖x 4 - x 1‖ - pl (kk b) ‖x 4 - x 1‖ ^ 2) + -1 / ‖x 4 - x 1‖
    have c := cert H H.1.1 g
    --> c : (∑ j, ∑ i, if i < j then cw 1 (↑i) (↑j) (cell ‖x j - x i‖) - qq 1 (↑i) (↑j) (cell ‖x j - x i‖) / ‖x j - x i‖ else 0) ≤ ∑ i, ka 1 (ty 1 ↑i) * LL 1 i x
    simp only [Fin.sum_univ_five] at c
    simp [ka,ty,cw,qq,ct,Finset.sum_range_succ] at p c
    --> p : ee (b + 1) ≤ … + -1 / ‖x 4 - x 1‖ + (cc 1 0 1 + (cc 1 0 2 + cc 1 1 2) + (cc 1 0 3 + cc 1 1 3 + cc 1 2 3) + (cc 1 0 4 + cc 1 1 4 + cc 1 2 4 + cc 1 3 4)) + ww (cell ‖x 4 - x 1‖)
    simp only [pot]
    --> ⊢ 0 ≤ … + (1 / ‖x 1 - x 0‖ - 1 / ‖x 2 - x 0‖ - 1 / ‖x 2 - x 1‖ - 1 / ‖x 3 - x 0‖ - 1 / ‖x 3 - x 1‖ + 1 / ‖x 3 - x 2‖ - 1 / ‖x 4 - x 0‖ - 1 / ‖x 4 - x 1‖ + 1 / ‖x 4 - x 2‖ + 1 / ‖x 4 - x 3‖) - S.groundEnergy
    linear_combination p+c+hE
  have cross : ∑ i, ∑ k, pd (unitOf i k) f x*pd (unitOf i k) ψ x/(2*S.mass i) = -KR*yy a (mm b) ‖x 4-x 1‖*∑ k, nv 4 1 k x*pd (dir rel k) ψ x := by
    simp only [un,fd g]
    --> ⊢ ∑ x_1, ∑ x_2, (one x_1 4 - one x_1 1) * -yy a (mm b) ‖x 4 - x 1‖ * nv 4 1 x_2 x * pd (dir (one x_1) x_2) ψ x / (2 * S.mass x_1) = …
    simp [pd_dir,one,rel,KR,Fin.sum_univ_five,Fin.sum_univ_three,particles,moving]; ring
  rw [l1] at e1
  --> e1 : (f x * LL 1 1 x + …) * ψ x ^ 2 ≤ f x * kin cm ψ x + n1 x  ⊢ (long)
  simp only [fd g,show cm 4-cm 1 = 0 by simp [cm],show one 0 4-one 0 1 = 0 by simp [one],show one 2 4-one 2 1 = 0 by simp [one],show one 3 4-one 3 1 = 0 by simp [one],zero_mul,mul_zero,Finset.sum_const_zero] at e0 e1 e2 e3
  --> e0 : (… + 0) * ψ x ^ 2 ≤ f x * kin (one 0) ψ x + n 0 x
  --> e1 : (f x * LL 1 1 x + 0) * ψ x ^ 2 ≤ f x * kin cm ψ x + n1 x
  --> e2 : (… + 0) * ψ x ^ 2 ≤ f x * kin (one 2) ψ x + n 2 x
  --> e3 : (… + 0) * ψ x ^ 2 ≤ f x * kin (one 3) ψ x + n 3 x  ⊢ (long)
  simp only [fd g,rel1,loc,fld,Finset.sum_singleton] at e4
  --> e4 : (f x * (dv (kk b) ‖x 4 - x 1‖ - ∑ x_1, (pl (kk b) ‖x 4 - x 1‖ * nv 4 1 x_1 x) ^ 2) + ∑ x_1, pl (kk b) ‖x 4 - x 1‖ * nv 4 1 x_1 x * (1 * -yy a (mm b) ‖x 4 - x 1‖ * nv 4 1 x_1 x)) * ψ x ^ 2 ≤ f x * kin rel ψ x + n4 x
  --> ⊢ (long)
  rw [cross,kin1]
  simp only [Fin.sum_univ_three,pd_mul (tdiff t x) (tdiff t x),LL] at e1 e4 ns c ⊢
  --> e1 : (f x * loc (Finset.univ.erase 1) (fun j => pl (gv 1 1 j)) (fun j => dv (gv 1 1 j)) 1 x + 0) * ψ x ^ 2 ≤ f x * kin cm ψ x + n1 x
  --> ns : nv 4 1 0 x ^ 2 + nv 4 1 1 x ^ 2 + nv 4 1 2 x ^ 2 = 1  ⊢ (long)
  linear_combination e0/(2*966.1)+e1/(2*5506.63564)+(e2+e3)/(2*3670.48297)+KR*e4+ψ x^2*c+KR/2*ψ x^2*rad r+KR*ψ x^2*(f x*pl (kk b) ‖x 4-x 1‖^2+pl (kk b) ‖x 4-x 1‖*yy a (mm b) ‖x 4-x 1‖)*ns
lemma final : quantity ∈ Set.Icc 0 ((ub-1)/0.99999999) := by
  obtain ⟨b,hb,l,u⟩ := bin H
  --> b : ℕ;  hb : b < nb;  l : ee b ≤ S.groundEnergy;  u : S.groundEnergy ≤ ee (b + 1)
  have := reg.neBot
  --> this : (nearGround S).NeBot
  have k0 := (H.2.2.2.2.2.1 b hb).2.1
  --> k0 : 0 ≤ kap b
  have fr : ∃ᶠ ψ in nearGround S, mean (fun x => (wf (ch b)) ‖x 4-x 1‖) ψ ≤ (max ((2*(lam (ch b))-1)*ee b) ((2*(lam (ch b))-1)*ee (b+1))-ct (ch b)+0.001)/3 := by
    intro h
    --> h : ∀ᶠ (x : (Fin 5 → Space) → ℝ) in nearGround S, ¬(fun ψ => mean (fun x => wf (ch b) ‖x 4 - x 1‖) ψ ≤ (max ((2 * lam (ch b) - 1) * ee b) ((2 * lam (ch b) - 1) * ee (b + 1)) - ct (ch b) + 1e-3) / 3) x
    --> ⊢ False
    obtain ⟨ε,p,h⟩ := eventually_nearGround.1 h
    --> ε : ℝ;  p : ε > 0
    --> h : ∀ (ψ : (Fin 5 → Space) → ℝ), S.IsState ψ → S.energy ψ ≤ S.groundEnergy + ε → ¬… ψ
    obtain ⟨ψ,v,s,e⟩ := ((vir H (ch b) l u).and (nearGround_state (lt_add_of_pos_right S.groundEnergy p))).exists
    --> ψ : X → ℝ
    --> v : TT ψ + lam (ch b) * mean S.potential ψ ≤ max ((2 * lam (ch b) - 1) * ee b) ((2 * lam (ch b) - 1) * ee (b + 1)) + 1e-3
    --> s : S.IsState ψ;  e : S.energy ψ < S.groundEnergy + ε
    obtain ⟨f,f1,f2,f3⟩ := swp s 2 (by simp)
    --> f : (Fin 5 → Space) → ℝ;  f1 : S.IsState f;  f2 : S.energy f = S.energy ψ
    --> f3 : ∀ (w : ℝ → ℝ), mean (fun x => w ‖x 4 - x 1‖) f = mean (fun x => w ‖x 2 - x 1‖) ψ
    obtain ⟨g,g1,g2,g3⟩ := swp s 3 (by simp)
    --> g : (Fin 5 → Space) → ℝ;  g1 : S.IsState g;  g2 : S.energy g = S.energy ψ
    --> g3 : ∀ (w : ℝ → ℝ), mean (fun x => w ‖x 4 - x 1‖) g = mean (fun x => w ‖x 3 - x 1‖) ψ
    have q := tilt H (H.2.2.2.2.2.2.2.1.2.2.2 b hb).1 (H.2.2.2.2.2.2.2.1.2.2.2 b hb).2.1 (tst s)
    --> q : (ct (ch b) * ∫ (x : X), ψ x ^ 2) + mean (fun x => wf (ch b) ‖x 2 - x 1‖) ψ + mean (fun x => wf (ch b) ‖x 3 - x 1‖) ψ + mean (fun x => wf (ch b) ‖x 4 - x 1‖) ψ ≤ TT ψ + lam (ch b) * mean S.potential ψ
    rw [s.2.2.2] at q
    --> q : ct (ch b) * 1 + … + … + … ≤ …
    linarith [not_le.1 (h ψ s e.le),not_le.1 (h f f1 (f2 ▸ e.le)),not_le.1 (h g g1 (g2 ▸ e.le)),f3 (wf (ch b)),g3 (wf (ch b)),q]
  have ev : ∀ᶠ a in atTop, S.groundValue (mean fun x => ga a ‖x 1-x 4‖) ∈ Set.Icc 0 ((ub-1)/0.99999999) := by
    filter_upwards [contact H hb u] with a c
    --> a : ℝ
    --> c : ∀ᶠ (ψ : (Fin 5 → Space) → ℝ) in nearGround S, 4 * π * 0.99999999 * mean (fun x => ga a ‖x 4 - x 1‖) ψ ≤ kap b * mean (fun x => wf (ch b) ‖x 4 - x 1‖) ψ + 1
    simp only [groundValue_eq_liminf,fun x : X => norm_sub_rev (x 1) (x 4)]
    --> ⊢ liminf (mean fun x => ga a ‖x 4 - x 1‖) (nearGround S) ∈ Set.Icc 0 ((ub - 1) / 0.99999999)
    refine liminf_mem (.of_forall fun ψ => integral_nonneg fun x => mul_nonneg (ga0 _ _) (sq_nonneg _)) ((fr.and_eventually c).mono fun ψ ⟨p,q⟩ => ?_)
    --> ψ : (Fin 5 → Space) → ℝ
    --> x✝ : mean (fun x => wf (ch b) ‖x 4 - x 1‖) ψ ≤ (max ((2 * lam (ch b) - 1) * ee b) ((2 * lam (ch b) - 1) * ee (b + 1)) - ct (ch b) + 1e-3) / 3 ∧ 4 * π * 0.99999999 * mean (fun x => ga a ‖x 4 - x 1‖) ψ ≤ kap b * mean (fun x => wf (ch b) ‖x 4 - x 1‖) ψ + 1
    --> p : mean (fun x => wf (ch b) ‖x 4 - x 1‖) ψ ≤ (max ((2 * lam (ch b) - 1) * ee b) ((2 * lam (ch b) - 1) * ee (b + 1)) - ct (ch b) + 1e-3) / 3
    --> q : 4 * π * 0.99999999 * mean (fun x => ga a ‖x 4 - x 1‖) ψ ≤ kap b * mean (fun x => wf (ch b) ‖x 4 - x 1‖) ψ + 1
    --> ⊢ mean (fun x => ga a ‖x 4 - x 1‖) ψ ≤ (ub - 1) / 0.99999999
    rw [le_div_iff₀ (by norm_num)]
    --> ⊢ mean (fun x => ga a ‖x 4 - x 1‖) ψ * 0.99999999 ≤ ub - 1
    refine le_of_mul_le_mul_left ?_ (mul_pos four_pos pi_pos)
    --> ⊢ 4 * π * (mean (fun x => ga a ‖x 4 - x 1‖) ψ * 0.99999999) ≤ 4 * π * (ub - 1)
    linear_combination q+kap b*p+(H.2.2.2.2.2.2.2.1.2.2.2 b hb).2.2
  exact ⟨le_limsup_of_frequently_le (ev.mono fun _ h => h.1).frequently (isBoundedUnder_of_eventually_le (ev.mono fun _ h => h.2)),limsup_le_of_le (isCoboundedUnder_le_of_eventually_le _ (ev.mono fun _ h => h.1)) (ev.mono fun _ h => h.2)⟩
end
end Z
end
theorem main : Facts → Claim (0) ∧ ¬Claim (694255198) :=
  fun h => ⟨(Z.final h.N).1, not_le.2 ((Z.final h.N).2.trans_lt (by norm_num [Numerics.ub]))⟩
end
```
